# Energy of the peptide EM (C₁₀H₁₈N₂O₅S): bounds proved in Lean

## Problem

I want rigorous lower and upper bounds on the ground-state energy of the peptide EM (C₁₀H₁₈N₂O₅S), in hartree. It has 148 electrons, whose total spin is free. The Hamiltonian is the nonrelativistic Coulomb one, with fixed point nuclei, and the energy includes their repulsion. The Lean file below gives their positions in bohr.

## Result

The exact value is between -1462.158 and -1268.9594. The bounds differ by 13% of the size of the lower one.

## The claim in Lean 4

```lean
import Mathlib

open MeasureTheory

abbrev Space := EuclideanSpace ℝ (Fin 3)

/-- `N` quantum particles: their masses, their potential energy, and a condition on their wave function. -/
structure Particles (N : ℕ) where
  mass : Fin N → ℝ
  potential : (Fin N → Space) → ℝ
  Allowed : ((Fin N → Space) → ℝ) → Prop

def Particles.IsState {N : ℕ} (S : Particles N) (ψ : (Fin N → Space) → ℝ) : Prop :=
  ContDiff ℝ (⊤ : ℕ∞) ψ ∧ HasCompactSupport ψ ∧ S.Allowed ψ ∧ ∫ x, ψ x ^ 2 = 1

noncomputable def kinetic {N : ℕ} (mass : Fin N → ℝ) (ψ : (Fin N → Space) → ℝ)
    (x : Fin N → Space) : ℝ :=
  ∑ i, ∑ k, fderiv ℝ ψ x (Pi.single i (EuclideanSpace.single k 1)) ^ 2 / (2 * mass i)

noncomputable def Particles.energy {N : ℕ} (S : Particles N) (ψ : (Fin N → Space) → ℝ) : ℝ :=
  ∫ x, (kinetic S.mass ψ x + S.potential x * ψ x ^ 2)

noncomputable def Particles.groundEnergy {N : ℕ} (S : Particles N) : ℝ :=
  sInf (S.energy '' {ψ | S.IsState ψ})

/-- The Pauli principle for electrons, of which the first `up` have spin up and the rest spin down. -/
def Pauli {N : ℕ} (up : ℕ) (ψ : (Fin N → Space) → ℝ) : Prop :=
  ∀ i j : Fin N, i ≠ j → (i.val < up ↔ j.val < up) → ∀ x, ψ (x ∘ Equiv.swap i j) = -ψ x

/-- The Coulomb energy of electrons at `x`, among nuclei given as (charge, position). -/
noncomputable def coulomb {N : ℕ} (nuclei : List (ℝ × Space)) (x : Fin N → Space) : ℝ :=
  ∑ i, ((∑ j ∈ Finset.Iio i, 1 / ‖x i - x j‖) - (nuclei.map fun n => n.1 / ‖x i - n.2‖).sum)

/-- The Coulomb repulsion of the nuclei, with each pair counted once. -/
noncomputable def nuclearRepulsion : List (ℝ × Space) → ℝ
  | [] => 0
  | n :: rest => (rest.map fun m => n.1 * m.1 / ‖n.2 - m.2‖).sum + nuclearRepulsion rest

/-- `N` electrons, `up` of them with spin up, among fixed nuclei. -/
noncomputable def molecule (N up : ℕ) (nuclei : List (ℝ × Space)) : Particles N where
  mass _ := 1
  potential x := coulomb nuclei x + nuclearRepulsion nuclei
  Allowed := Pauli up

/-- The same particles, with a further condition on their wave function. -/
def Particles.restrict {N : ℕ} (S : Particles N) (P : ((Fin N → Space) → ℝ) → Prop) : Particles N :=
  { S with Allowed := fun ψ => S.Allowed ψ ∧ P ψ }

/-- The same particles, with `V` added to their potential energy. -/
def Particles.perturb {N : ℕ} (S : Particles N) (V : (Fin N → Space) → ℝ) : Particles N :=
  { S with potential := fun x => S.potential x + V x }

/-- The energy levels, by the min-max principle. They are counted from 0, with multiplicity. -/
noncomputable def Particles.level {N : ℕ} (S : Particles N) (k : ℕ) : ℝ :=
  sInf {E | ∃ ψ : Fin (k + 1) → (Fin N → Space) → ℝ, ∀ c : Fin (k + 1) → ℝ, ∑ a, c a ^ 2 = 1 →
    S.IsState (∑ a, c a • ψ a) ∧ S.energy (∑ a, c a • ψ a) ≤ E}

noncomputable def mean {N : ℕ} (f ψ : (Fin N → Space) → ℝ) : ℝ :=
  ∫ x, f x * ψ x ^ 2

/-- The value of `A` in the ground state, or its least value if there are several: the lower limit of
`A ψ` as the energy of `ψ` tends to the lowest. -/
noncomputable def Particles.groundValue {N : ℕ} (S : Particles N) (A : ((Fin N → Space) → ℝ) → ℝ) : ℝ :=
  sSup {a | ∃ ε > 0, ∀ ψ, S.IsState ψ → S.energy ψ ≤ S.groundEnergy + ε → a ≤ A ψ}

noncomputable def nuclei : List (ℝ × Space) :=
  [(6, !₂[0.548, -5.216, -7.988]), (16, !₂[-0.782, -2.309, -9.232]), (6, !₂[0.664, -0.026, -7.098]),
   (6, !₂[-0.619, 0.008, -4.53]), (6, !₂[0.626, 1.894, -2.679]), (7, !₂[-0.213, 1.445, -0.119]),
   (6, !₂[0.674, -0.502, 1.28]), (8, !₂[2.147, -2.045, 0.432]), (6, !₂[-0.519, -0.69, 3.914]),
   (7, !₂[-3.015, -1.849, 3.734]), (6, !₂[1.157, -2.286, 5.646]), (6, !₂[0.017, -2.532, 8.28]),
   (6, !₂[0.054, -0.144, 9.829]), (8, !₂[-1.361, 0.302, 11.549]), (8, !₂[1.888, 1.474, 9.161]),
   (6, !₂[-0.06, 4.592, -3.348]), (8, !₂[-1.507, 5.86, -2.137]), (8, !₂[1.087, 5.41, -5.427]),
   (1, !₂[-0.145, -5.553, -6.086]), (1, !₂[-0.071, -6.72, -9.235]), (1, !₂[2.598, -5.089, -7.996]),
   (1, !₂[2.662, -0.497, -6.924]), (1, !₂[0.481, 1.789, -8.046]), (1, !₂[-0.453, -1.852, -3.653]),
   (1, !₂[-2.623, 0.456, -4.745]), (1, !₂[2.682, 1.644, -2.776]), (1, !₂[-1.394, 2.763, 0.603]),
   (1, !₂[-0.756, 1.206, 4.711]), (1, !₂[-2.87, -3.57, 2.9]), (1, !₂[-4.203, -0.77, 2.688]),
   (1, !₂[3.03, -1.438, 5.743]), (1, !₂[1.349, -4.162, 4.812]), (1, !₂[1.06, -3.946, 9.367]),
   (1, !₂[-1.942, -3.156, 8.138]), (1, !₂[1.857, 2.935, 10.268]), (1, !₂[0.572, 7.128, -5.822])]

noncomputable def quantity : ℝ :=
  (molecule 148 74 nuclei).groundEnergy

def Claim (bound : ℝ) : Prop :=
  bound ≤ quantity
```

## Numerical facts

These assertions were checked in ball arithmetic. The proof assumes them, as the proposition `Facts` about exact real numbers, with their definitions in the namespace `Numerics`. A body of `...` stands for an array in the certificate.

```python
bits=64
def XG(a:Nat,k:Nat)->Nat: ...
def ZZ(a:Nat)->Nat:
    return 6 if a==0 else 16 if a==1 else 6 if a==2 else 6 if a==3 else 6 if a==4 else 7 if a==5 else 6 if a==6 else 8 if a==7 else 6 if a==8 else 7 if a==9 else 6 if a==10 else 6 if a==11 else 6 if a==12 else 8 if a==13 else 8 if a==14 else 6 if a==15 else 8 if a==16 else 8 if a==17 else 1 if a<36 else 0
def XX(a:Nat,k:Nat)->Nat:
    return 256*((24548 if k==0 else 18784 if k==1 else 16012) if a==0 else (23218 if k==0 else 21691 if k==1 else 14768) if a==1 else (24664 if k==0 else 23974 if k==1 else 16902) if a==2 else (23381 if k==0 else 24008 if k==1 else 19470) if a==3 else (24626 if k==0 else 25894 if k==1 else 21321) if a==4 else (23787 if k==0 else 25445 if k==1 else 23881) if a==5 else (24674 if k==0 else 23498 if k==1 else 25280) if a==6 else (26147 if k==0 else 21955 if k==1 else 24432) if a==7 else (23481 if k==0 else 23310 if k==1 else 27914) if a==8 else (20985 if k==0 else 22151 if k==1 else 27734) if a==9 else (25157 if k==0 else 21714 if k==1 else 29646) if a==10 else (24017 if k==0 else 21468 if k==1 else 32280) if a==11 else (24054 if k==0 else 23856 if k==1 else 33829) if a==12 else (22639 if k==0 else 24302 if k==1 else 35549) if a==13 else (25888 if k==0 else 25474 if k==1 else 33161) if a==14 else (23940 if k==0 else 28592 if k==1 else 20652) if a==15 else (22493 if k==0 else 29860 if k==1 else 21863) if a==16 else (25087 if k==0 else 29410 if k==1 else 18573) if a==17 else (23855 if k==0 else 18447 if k==1 else 17914) if a==18 else (23929 if k==0 else 17280 if k==1 else 14765) if a==19 else (26598 if k==0 else 18911 if k==1 else 16004) if a==20 else (26662 if k==0 else 23503 if k==1 else 17076) if a==21 else (24481 if k==0 else 25789 if k==1 else 15954) if a==22 else (23547 if k==0 else 22148 if k==1 else 20347) if a==23 else (21377 if k==0 else 24456 if k==1 else 19255) if a==24 else (26682 if k==0 else 25644 if k==1 else 21224) if a==25 else (22606 if k==0 else 26763 if k==1 else 24603) if a==26 else (23244 if k==0 else 25206 if k==1 else 28711) if a==27 else (21130 if k==0 else 20430 if k==1 else 26900) if a==28 else (19797 if k==0 else 23230 if k==1 else 26688) if a==29 else (27030 if k==0 else 22562 if k==1 else 29743) if a==30 else (25349 if k==0 else 19838 if k==1 else 28812) if a==31 else (25060 if k==0 else 20054 if k==1 else 33367) if a==32 else (22058 if k==0 else 20844 if k==1 else 32138) if a==33 else (25857 if k==0 else 26935 if k==1 else 34268) if a==34 else (24572 if k==0 else 31128 if k==1 else 18178) if a==35 else XG(a,k))
@table(36,3)
def RR(a:Nat,k:Nat)->Real:
    return XX(a,k)/256000-24
def pr(a:Nat,k:Nat)->Real: ...
def ax(a:Nat,k:Nat)->Real: ...
def sg(a:Nat,k:Nat)->Real: ...
def C0(i:Nat,a:Nat)->Real: ...
def tK(i:Nat,j:Nat,k:Nat)->Real: ...
def tJ(k:Nat)->Real: ...
def ln(a:Nat)->Nat: ...
def ls(a:Nat)->Nat: ...
def wt(i:Nat,j:Nat)->Real:
    return 1 if i==j else 2
def ph(s:Real,d:Real)->Real:
    return 2/sqrt(pi)/sqrt(s)*boys(0,d/s) if d<0.00000000000001 else erf(sqrt(d/s))/sqrt(d)
def n2(x:Real,y:Real,z:Real)->Real:
    return x*x+y*y+z*z
@table(645,645)
def dd(a:Nat,b:Nat)->Real:
    return n2(pr(a,0)-pr(b,0),pr(a,1)-pr(b,1),pr(a,2)-pr(b,2))
@table(645,645)
def ov(a:Nat,b:Nat)->Real:
    return exp(-dd(a,b)/(pr(a,3)+pr(b,3)))/sqrt(pi*(pr(a,3)+pr(b,3)))**3
@table(645,645,4)
def pp(a:Nat,b:Nat,k:Nat)->Real:
    return pr(a,3)*pr(b,3)/(pr(a,3)+pr(b,3)) if k==3 else (pr(b,3)*pr(a,k)+pr(a,3)*pr(b,k))/(pr(a,3)+pr(b,3))
@table(74,645)
def SC(j:Nat,a:Nat)->Real:
    return sum(C0(j,b)*ov(a,b) for b in range(645))
@table(74,74)
def Gr(i:Nat,j:Nat)->Real:
    return sum(C0(i,a)*SC(j,a) for a in range(645))
@table(74,74)
def QQ(i:Nat,a:Nat)->Real:
    return (real(1) if i==a else real(0))-sum(sum(QQ(j,b)*Gr(b,i) for b in range(74))/sum(QQ(j,b)*Gr(b,j) for b in range(74))*QQ(j,a) for j in range(i))
@table(74)
def NN(i:Nat)->Real:
    return sum(QQ(i,b)*Gr(b,i) for b in range(74))
@table(74,645)
def CC(i:Nat,a:Nat)->Real:
    return sum(QQ(i,b)*C0(b,a) for b in range(74))/sqrt(NN(i))
@table(645,645)
def PP(a:Nat,b:Nat)->Real:
    return sum(CC(i,a)*CC(i,b) for i in range(74))*ov(a,b)
@table(821,821)
def MM(a:Nat,b:Nat)->Real:
    return ph(ax(a,3)+ax(b,3),n2(ax(a,0)-ax(b,0),ax(a,1)-ax(b,1),ax(a,2)-ax(b,2)))
def tS(i:Nat,j:Nat,k:Nat)->Real:
    return tK(max(i,j),min(i,j),k)
def xk(k:Nat)->Real:
    @table(645,645)
    def V(a:Nat,b:Nat)->Real:
        return wt(a,b)*(ov(a,b)*ph(pp(a,b,3)+ax(k,3),n2(pp(a,b,0)-ax(k,0),pp(a,b,1)-ax(k,1),pp(a,b,2)-ax(k,2)))) if b<a+1 else 0
    @table(74,645)
    def W(j:Nat,a:Nat)->Real:
        return sum(CC(j,b)*V(a,b) for b in range(a+1))
    return sum((tS(i,j,k)-(2*tJ(k) if i==j else 0))*sum(CC(i,a)*W(j,a) for a in range(645)) for i in range(74) for j in range(74))
@table(37)
def on(a:Nat)->Nat:
    return sum(ln(b) for b in range(a))
@table(1297)
def os(a:Nat)->Nat:
    return sum(ls(b) for b in range(a))
def dss(o:Nat,n:Nat)->Real:
    return sum(wt(i,j)*(sg(o+i,4)*sg(o+j,4)*ph(sg(o+i,3)+sg(o+j,3),n2(sg(o+i,0)-sg(o+j,0),sg(o+i,1)-sg(o+j,1),sg(o+i,2)-sg(o+j,2)))) for i in range(n) for j in range(i+1))
def blk(p:Nat,n:Nat,q:Nat,m:Nat,o:Nat,l:Nat,w:Real)->Real:
    return w*w*sum(wt(a,c)*sum(PP(p+a,q+b)*PP(p+c,q+d)*ph(pp(p+a,q+b,3)+pp(p+c,q+d,3),n2(pp(p+a,q+b,0)-pp(p+c,q+d,0),pp(p+a,q+b,1)-pp(p+c,q+d,1),pp(p+a,q+b,2)-pp(p+c,q+d,2))) for b in range(m) for d in range(m)) for a in range(n) for c in range(a+1))-2*w*sum(PP(p+a,q+b)*sg(o+k,4)*ph(pp(p+a,q+b,3)+sg(o+k,3),n2(pp(p+a,q+b,0)-sg(o+k,0),pp(p+a,q+b,1)-sg(o+k,1),pp(p+a,q+b,2)-sg(o+k,2))) for a in range(n) for b in range(m) for k in range(l))+dss(o,l)
assert all(0<pr(a,3) for a in range(645)) and all(0<ax(a,3) for a in range(821)) and all(0<sg(a,3) for a in range(os(1296))) and all(0<NN(i) for i in range(74)) and on(36)==645 and all(b<a+1 or ls(a*36+b)==0 for a in range(36) for b in range(36))
e1=sum(PP(a,b)*(3/(pr(a,3)+pr(b,3))-2*dd(a,b)/(pr(a,3)+pr(b,3))**2) for a in range(645) for b in range(645))
e2=sum(ZZ(k)*sum(PP(a,b)*ph(pp(a,b,3),n2(pp(a,b,0)-RR(k,0),pp(a,b,1)-RR(k,1),pp(a,b,2)-RR(k,2))) for a in range(645) for b in range(645)) for k in range(36))
en=sum(real(ZZ(a))*ZZ(a+1+b)/sqrt(n2(RR(a,0)-RR(a+1+b,0),RR(a,1)-RR(a+1+b,1),RR(a,2)-RR(a+1+b,2))) for a in range(36) for b in range(36-(a+1)))
tt=sum(tJ(a)*tJ(b)*MM(a,b) for a in range(821) for b in range(821))
r1=show(sum(sqrt(blk(on(a),ln(a),on(b),ln(b),os(a*36+b),ls(a*36+b),wt(a,b))) for a in range(36) for b in range(a+1)))
r2=show(sqrt(dss(0,os(1296))-2*sum(sg(a,4)*tJ(b)*ph(sg(a,3)+ax(b,3),n2(sg(a,0)-ax(b,0),sg(a,1)-ax(b,1),sg(a,2)-ax(b,2))) for a in range(os(1296)) for b in range(821))+tt))
kk=sum(wt(i,j)*sum(tS(i,j,a)*tS(i,j,b)*MM(a,b) for a in range(821) for b in range(821)) for i in range(74) for j in range(i+1))
assert show(2*(e1-e2)+en+2*((r1+r2)**2-tt)+kk-2*sum(xk(k) for k in range(821)))< -1268.9594
def ed(i:Nat)->Nat: ...
def cell(i:Nat)->Nat: ...
def ty(a:Nat)->Nat: ...
def wn(a:Nat,i:Nat)->Nat: ...
def Y0(a:Nat,i:Nat)->Real: ...
def Y1(a:Nat,i:Nat)->Real: ...
def FF(a:Nat,l:Nat,j:Nat,i:Nat)->Real: ...
def BB(a:Nat,l:Nat,j:Nat,i:Nat)->Real: ...
def SS(j:Nat)->Real: ...
def SK(t:Nat,k:Nat)->Real: ...
def CK(t:Nat,k:Nat)->Real: ...
def ZT(t:Nat)->Nat: ...
def rr(i:Nat)->Real:
    return ed(i)/2048
@table(1728,9)
def mo(i:Nat,k:Nat)->Real:
    return (rr(i+1)-rr(i))**(k+1)/(real(k)+1)
def ww(a:Nat,i:Nat)->Real:
    return wn(a,i)/1000000
def qc(a:Nat,l:Nat,i:Nat,k:Nat)->Real:
    r=rr(i)
    return ww(a,i)*l*(real(l)+1)/2+Y0(a,i)*r*r-ZZ(a)*r if k==0 else 2*r*Y0(a,i)+r*r*Y1(a,i)-ZZ(a) if k==1 else Y0(a,i)+2*r*Y1(a,i) if k==2 else Y1(a,i)
def qm(a:Nat,l:Nat,i:Nat)->Real:
    return qc(a,l,i,0)-sum(abs(qc(a,l,i,k+1))*(rr(i+1)-rr(i))**(k+1) for k in range(3))
def La(a:Nat,l:Nat,i:Nat)->Real:
    return ww(a,i)/4*(rr(i+1)**2/(4*(rr(i+1)-rr(i))**2))+qm(a,l,i)
def uc(i:Nat,p:Nat,k:Nat)->Real:
    return (1 if k==0 else -1/(rr(i+1)-rr(i))) if p==0 else (0 if k==0 else 1/(rr(i+1)-rr(i))) if p==1 else 0
def pen(i:Nat)->Real:
    return 0.000001 if i==0 else 0
def tc(p:Nat)->Real:
    return real(1) if p==2 else real(0)
@table(36,3,1728,3,5)
def rc(a:Nat,l:Nat,i:Nat,p:Nat,k:Nat)->Real:
    return (qc(a,l,i,k)*uc(i,p,0) if k<4 else 0)+(qc(a,l,i,k-1)*uc(i,p,1) if 0<k else 0)+(tc(p)*rr(i)**2 if k==0 else 2*tc(p)*rr(i) if k==1 else tc(p) if k==2 else 0)
def m2(i:Nat,k:Nat)->Real:
    return rr(i)**2*mo(i,k)+2*rr(i)*mo(i,k+1)+mo(i,k+2)
@table(36,3,1728,3,3)
def cf(a:Nat,l:Nat,i:Nat,p:Nat,q:Nat)->Real:
    return ww(a,i)/2*uc(i,p,1)*uc(i,q,1)*(m2(i,0)-2*(rr(i+1)-rr(i))**2*mo(i,0)+pen(i))+sum(qc(a,l,i,k)*uc(i,p,m)*uc(i,q,n)*mo(i,k+m+n) for k in range(4) for m in range(2) for n in range(2))+2*tc(p)*sum(uc(i,q,m)*m2(i,m) for m in range(2))-sum(rc(a,l,i,p,m)*rc(a,l,i,q,n)*mo(i,m+n) for m in range(5) for n in range(5))/La(a,l,i)
@table(36,3,3,1729)
def GG(a:Nat,l:Nat,j:Nat,n:Nat)->Real:
    return ((cf(a,l,n,0,2)+cf(a,l,n,2,0))*FF(a,l,j,n) if n<1728 else 0)+((cf(a,l,n-1,1,2)+cf(a,l,n-1,2,1))*FF(a,l,j,n-1) if 0<n else 0)
@table(36,3,3,3)
def HH(a:Nat,l:Nat,j:Nat,k:Nat)->Real:
    return sum(cf(a,l,i,2,2)*FF(a,l,j,i)*FF(a,l,k,i) for i in range(1728))
@table(36,3,3,1729)
def G2(a:Nat,l:Nat,j:Nat,n:Nat)->Real:
    return GG(a,l,j,n)+sum(HH(a,l,j,k)*BB(a,l,k,n) for k in range(3))-BB(a,l,j,n)
def row(a:Nat,l:Nat,i:Nat,p:Nat,n:Nat)->Real:
    return (cf(a,l,i,p,0) if n==i else 0)+(cf(a,l,i,p,1) if n==i+1 else 0)
def mat(a:Nat,l:Nat,m:Nat,n:Nat)->Real:
    return (row(a,l,m,0,n) if m<1728 else 0)+(row(a,l,m-1,1,n) if 0<m else 0)+sum(BB(a,l,j,m)*G2(a,l,j,n) for j in range(3))
assert ed(0)==0 and ed(1728)==6528 and all(ed(i)<ed(i+1) for i in range(1728)) and all(cell(b)<1728 and ed(cell(b))<=b and b+1<=ed(cell(b)+1) for b in range(6528))
assert all(all(0<=qm(a,3,i) for i in range(1728)) and all(all(0<La(a,l,i) for i in range(1728)) and psd(1729,lambda m,n:mat(a,l,m,n)) for l in range(3)) for a in range(36))
assert all(0<SS(j) for j in range(64)) and all(0<SK(t,k) and 0<=CK(t,k) for t in range(6) for k in range(10)) and all(ty(a)<6 and ZT(ty(a))==ZZ(a) for a in range(36))
def up(x:Real,n:Nat,o:Nat)->Nat:
    return o+1 if n==0 else up(x,n-1,o+2**(n-1) if o+2**(n-1)<x else o)
def hs(t:Nat,j:Nat,b:Nat)->Real:
    return sum(CK(t,k)*ph(SS(j)+SK(t,k),(b/2048)**2) for k in range(10))
@table(6,64,16384)
def vr(t:Nat,j:Nat,b:Nat)->Real:
    return -hs(t,j,b+1) if b<6528 else max(0,ZT(t)/(b/2048)-hs(t,j,b))
@table(6,64,16384)
def vn(t:Nat,j:Nat,b:Nat)->Nat:
    return up((vr(t,j,b)+1000)*1000000+0.0137,32,0)
def yr(a:Nat,b:Nat)->Real:
    return Y0(a,cell(b))+max(Y1(a,cell(b))*(b/2048-rr(cell(b))),Y1(a,cell(b))*((real(b)+1)/2048-rr(cell(b)))) if b<6528 else 0
@table(36,16384)
def yn(a:Nat,b:Nat)->Nat:
    return up((yr(a,b)+1000)*1000000+0.0137,32,0)
assert all((vr(t,j,b)+1000)*1000000<=vn(t,j,b) for t in range(6) for j in range(64) for b in range(16384)) and all((yr(a,b)+1000)*1000000<=yn(a,b) for a in range(36) for b in range(16384))
def base(a:Nat,j:Nat,b:Nat)->Nat:
    return yn(a,b)+vn(ty(a),j,b) if j<64 else wn(a,cell(b)) if b<6528 else 0
@table(36,65,16384)
def inc(a:Nat,j:Nat,b:Nat)->Nat:
    return 0 if b==0 else inc(a,j,b-1)+(base(a,j,b)-base(a,j,b-1))
@table(36,65,16384)
def dec(a:Nat,j:Nat,b:Nat)->Nat:
    return base(a,j,b)+10000000000-inc(a,j,b)
assert all(inc(a,j,b)<=inc(a,j,b+1) and dec(a,j,b+1)<=dec(a,j,b) for a in range(36) for j in range(65) for b in range(16383))
def isq(x:Nat,n:Nat,o:Nat)->Nat:
    return o if n==0 else isq(x,n-1,o+2**(n-1) if (o+2**(n-1))**2<=x else o)
@table(1048577)
def sq0(x:Nat)->Nat:
    return isq(x,14,0)
@table(262144)
def sq1(x:Nat)->Nat:
    return isq(x*1024,14,0)
def fix(d:Nat,q:Nat)->Nat:
    return q+1 if (q+1)*(q+1)*15625<=d else q
def gs(d:Nat)->Nat:
    return sq0(d//15625) if d<16384000000 else min(16383,fix(d,sq1(min(262143,d//16000000))))
@table(36,3)
def XT(a:Nat,k:Nat)->Nat:
    return XX(a,k)
def ad(x:Nat,y:Nat)->Nat:
    return (x-y)+(y-x)
def s3(x:Nat,y:Nat,z:Nat)->Nat:
    return x*x+y*y+z*z
def rng(a:Nat,j:Nat,d:Nat,e:Nat,p:Nat,q:Nat)->Nat:
    return dec(a,j,p)+inc(a,j,q) if p<16384 and q<16384 and p*p*15625<=d and (q==16383 or e<(q+1)*(q+1)*15625) else dec(a,j,0)+inc(a,j,16383)
def term(a:Nat,j:Nat,x:Nat,y:Nat,z:Nat,h:Nat)->Nat:
    u=ad(x,XT(a,0))
    v=ad(y,XT(a,1))
    w=ad(z,XT(a,2))
    d=s3(u-h,v-h,w-h)
    e=s3(u+h,v+h,w+h)
    return rng(a,j,d,e,gs(d),gs(e))
def tot(j:Nat,x:Nat,y:Nat,z:Nat,h:Nat)->Nat:
    return sum(term(a,j,x,y,z,h) for a in range(36))
@table(64)
def se(j:Nat)->Nat:
    return up(ph(SS(j)+SS(j),0)*500000,32,0)
def lim(j:Nat)->Nat:
    return 36*12000000000+730523-se(j) if j<64 else 36*10000000000+1000000
def pick(j:Nat,x:Nat,y:Nat,z:Nat,n:Nat)->Nat:
    return (tot(min(j,63),x,y,z,0)+se(min(j,63)))*64+min(j,63) if n==0 else min((tot(min(j+n,63),x,y,z,0)+se(min(j+n,63)))*64+min(j+n,63),pick(j,x,y,z,n-1))
def nxt(j:Nat,x:Nat,y:Nat,z:Nat,n:Nat)->Nat:
    return (pick(0,x,y,z,63) if 15<n else pick(j-6,x,y,z,12) if 13<n else pick(j-2,x,y,z,4) if 11<n or j<28 or n<7 or n==9 else j)%64 if j<64 else 64
def bb(n:Nat,j:Nat,x:Nat,y:Nat,z:Nat)->Nat:
    k=nxt(j,x+2**n,y+2**n,z+2**n,n)
    return 0 if k<65 and tot(k,x+2**n,y+2**n,z+2**n,2**n)<=lim(k) else 1+ed(1000000000+tot(k,x,y,z,1)-lim(k)+k*10000000) if n==0 else sum(bb(n-1,k,x+p*2**n,y+q*2**n,z+r*2**n) for p in range(2) for q in range(2) for r in range(2))
assert all(bb(16,64,x*131072,y*131072,z*131072)==0 for x in range(94) for y in range(94) for z in range(94))
assert all(bb(16,0,x*131072,y*131072,z*131072)==0 for x in range(94) for y in range(94) for z in range(94))
assert all(ph(SS(j)+SS(j),0)*500000+lim(j)<=real(36)*12000000000+730523 for j in range(64)) and all(sum(base(a,63+j,16383)+10000000000 for a in range(36))<=lim(63+j) for j in range(2)) and all(2048000<=XX(a,k) and XX(a,k)<=10240000 for a in range(36) for k in range(3))
es=sum(CK(ty(a),k)*CK(ty(b),m)*ph(SK(ty(a),k)+SK(ty(b),m),n2(RR(a,0)-RR(b,0),RR(a,1)-RR(b,1),RR(a,2)-RR(b,2))) for a in range(36) for k in range(10) for b in range(36) for m in range(10))
def tr(a:Nat,l:Nat)->Real:
    return sum(FF(a,l,j,i)**2*m2(i,0) for j in range(3) for i in range(1728))
assert -1462.158<=show(en-es/2-148*(730523/1000000)-2*sum(tr(a,0)+3*tr(a,1)+5*tr(a,2) for a in range(36)))
```

The certificate's arrays, by value or by size: pr: 645 × 4; ax: 821 × 4; sg: 4843 × 5; C0: 74 × 645; tK: 74 × 74 × 821; tJ: 821; ln: 36; ls: 1296; XG: 36 × 3; ed: 1729; cell: 6528; ty = [1, 4, 1, 1, 1, 2, 1, 3, 1, 2, 1, 1, 1, 3, 3, 1, 3, 3, 0, 0, 0, 0, 0, 0, 0, 0, 0, 0, 0, 0, 0, 0, 0, 0, 0, 0]; wn: 36 × 1728; Y0: 36 × 1728; Y1: 36 × 1728; FF: 36 × 3 × 3 × 1728; BB: 36 × 3 × 3 × 1729; SS: 64; SK: 6 × 10; CK: 6 × 10; ZT = [1, 6, 7, 8, 16, 0].

The calls to `show` printed:

```text
[0.06276713952381905337767933 +/- 4.73e-5]
[0.05115278774892717799510633 +/- 1.45e-10]
[-1268.959529134122794724604 +/- 2.16e-5]
[-1462.156043466610370940018 +/- 1.06e-13]
```

## Proof

Comments that start with `-->` or `/->` are Lean's own output: what is new in the first goal and its hypotheses before the next tactic, apart from very long entries. In them, … is a subterm that hasn't changed since that goal or hypothesis was last shown.

```lean
open MeasureTheory Real Finset Numerics
noncomputable section
set_option maxHeartbeats 1000000
set_option maxRecDepth 100000
section
variable {α β ι:Type*} [MeasurableSpace α] [MeasurableSpace β] {μ:Measure α} {ν:Measure β} {f g:α→ℝ} {a b:ℝ}
structure HI (μ:Measure α) (f:α→ℝ) (a:ℝ):Prop where
  i : Integrable f μ
  e : ∫ x,f x ∂μ=a
lemma HI.add (h:HI μ f a) (k:HI μ g b):HI μ (fun x=>f x+g x) (a+b):=⟨h.i.add k.i,by rw [integral_add h.i k.i,h.e,k.e]⟩
lemma HI.sub (h:HI μ f a) (k:HI μ g b):HI μ (fun x=>f x-g x) (a-b):=⟨h.i.sub k.i,by rw [integral_sub h.i k.i,h.e,k.e]⟩
lemma HI.mul (h:HI μ f a) (c:ℝ):HI μ (fun x=>c*f x) (c*a):=⟨h.i.const_mul c,by rw [integral_const_mul,h.e]⟩
lemma HI.sum (s:Finset ι) {f:ι→α→ℝ} {a:ι→ℝ} (h:∀i∈s,HI μ (f i) (a i)):HI μ (fun x=>∑i∈s,f i x) (∑i∈s,a i) := …  -- left out, as it's much like another proof
lemma HI.c (h:HI μ f a) (k:∀x,f x=g x) (l:a=b):HI μ g b:=by rwa [←funext k,←l]
lemma HI.ae (h:HI μ f a) (k:∀ᵐ x ∂μ,f x=g x):HI μ g a:=⟨h.i.congr k,by rw [←integral_congr_ae k,h.e]⟩
lemma HI.le (h:HI μ f a) (k:HI μ g b) (l:∀x,f x≤ g x):a≤ b:=by rw [←h.e,←k.e];exact integral_mono h.i k.i l
lemma HI.lea (h:HI μ f a) (k:HI μ g b) (l:∀ᵐ x ∂μ,f x≤ g x):a≤ b:=by rw [←h.e,←k.e];exact integral_mono_ae h.i k.i l
lemma HI.of (h:Integrable f μ):HI μ f (∫x,f x ∂μ):=⟨h,rfl⟩
lemma HI.mp (h:HI μ f a) {e:β→α} (k:MeasurePreserving e ν μ):HI ν (fun x=>f (e x)) a:=
  ⟨k.integrable_comp_of_integrable h.i,by rw [←integral_map k.aemeasurable (by rw [k.map_eq];exact h.i.1),k.map_eq,h.e]⟩
lemma HI.prod [SFinite μ] [SFinite ν] {g:β→ℝ} (h:HI μ f a) (k:HI ν g b):HI (μ.prod ν) (fun x=>f x.1*g x.2) (a*b):=
  ⟨h.i.mul_prod k.i,by rw [integral_prod_mul,h.e,k.e]⟩
lemma HI.ton [SFinite μ] [SFinite ν] {F:α×β→ℝ} (h:HI μ f a) (m:Measurable F) (p:∀x,0≤F x) (k:∀ᵐ x ∂μ,HI ν (fun y=>F (x,y)) (f x)):HI (μ.prod ν) F a:=by
  have q:=h.ae (k.mono fun x h=>h.e.symm)
  have:Integrable F (μ.prod ν):=(integrable_prod_iff m.aestronglyMeasurable).2 ⟨k.mono fun x h=>h.i,by simpa only [Real.norm_of_nonneg (p _)] using q.i⟩
  exact ⟨this,by rw [integral_prod _ this,q.e]⟩
end
macro "sc " i:ident h:ident : tactic => `(tactic| refine Finset.sum_congr rfl fun $i $h=>?_)
lemma nsq (x:Space):‖x‖^2=x 0^2+x 1^2+x 2^2:=by simp [EuclideanSpace.norm_sq_eq,Fin.sum_univ_three]
def ga (s:ℝ) (a x:Space):ℝ:=exp (-‖a-x‖^2/s)/√(π*s)^3
lemma ga0 (s a x):0≤ ga s a x:=by unfold ga;positivity
lemma gac (s a x):ga s a x=ga s x a:=by simp [ga,norm_sub_rev]
def mid (s t:ℝ) (a b:Space):Space:=(s+t)⁻¹•(t•a+s•b)
lemma gam {s t:ℝ} (hs:0< s) (ht:0< t) (a b x):ga s a x*ga t b x=ga (s+t) a b*ga (s*t/(s+t)) (mid s t a b) x:=by
  unfold ga
  rw [div_mul_div_comm,div_mul_div_comm,←exp_add,←exp_add,←mul_pow,←mul_pow,←sqrt_mul (by positivity),←sqrt_mul (by positivity)]
  congr 2
  · simp [nsq,mid];field_simp;ring
  · congr 1;field_simp
open ProbabilityTheory in
lemma gak {s:ℝ} (hs:0< s) (a:Space) (k:Fin 3) {f:ℝ→ℝ} {v} (h:HI (gaussianReal (a k) (s/2).toNNReal) f v):HI volume (fun x=>ga s a x*f (x k)) v:=by
  have n:(s/2).toNNReal≠0:=by simpa using hs
  have H (i:Fin 3):HI volume (fun x=>gaussianPDFReal (a i) (s/2).toNNReal x*(if i=k then f x else 1)) (if i=k then v else 1):=by
    by_cases e:i=k
    --> e : i = k
    · simp only [e,if_true]
      --> ⊢ HI ℙ (fun x => gaussianPDFReal (a.ofLp k) (s / 2).toNNReal x * f x) v
      refine ⟨?_,by rw [←h.e,integral_gaussianReal_eq_integral_smul n];/-> ⊢ ∫ (x : ℝ), … = ∫ (x : ℝ), gaussianPDFReal (a.ofLp k) (s / 2).toNNReal x • f x -/ rfl⟩
      --> ⊢ Integrable (fun x => gaussianPDFReal (a.ofLp k) (s / 2).toNNReal x * f x) ℙ
      have:=h.i
      --> this : Integrable f (gaussianReal (a.ofLp k) (s / 2).toNNReal)
      rw [gaussianReal_of_var_ne_zero _ n,integrable_withDensity_iff_integrable_smul' (measurable_gaussianPDF _ _) (by simp [gaussianPDF])] at this
      --> this : Integrable (fun x => (gaussianPDF (a.ofLp k) (s / 2).toNNReal x).toReal • f x) ℙ
      simpa using this
    --> e : ¬i = k
    · simp only [e,if_false,mul_one];/-> ⊢ HI ℙ (fun x => gaussianPDFReal (a.ofLp i) (s / 2).toNNReal x) 1 -/ exact ⟨integrable_gaussianPDFReal _ _,integral_gaussianPDFReal_eq_one _ n⟩
  refine ((HI.mk (Integrable.fintype_prod fun i=>(H i).i) (integral_fintype_prod_eq_prod (fun i x=>gaussianPDFReal (a i) (s/2).toNNReal x*(if i=k then f x else 1)))).mp (PiLp.volume_preserving_ofLp (Fin 3))).c (fun x=>?_) (by simp only [fun i=>(H i).e];/-> ⊢ (∏ x, if x = k then v else 1) = v -/ simp)
  --> x : WithLp 2 (Fin 3 → ℝ)
  --> ⊢ (∏ i, gaussianPDFReal (a.ofLp i) (s / 2).toNNReal (x.ofLp i) * if i = k then f (x.ofLp i) else 1) = ga s a x * f (x.ofLp k)
  rw [prod_mul_distrib];congr 1
  --> ⊢ ∏ x_1, gaussianPDFReal (a.ofLp x_1) (s / 2).toNNReal (x.ofLp x_1) = ga s a x
  · simp only [Fin.prod_univ_three,gaussianPDFReal,Real.coe_toNNReal _ (half_pos hs).le,ga,show 2*π*(s/2)=π*s by ring]
    --> ⊢ (√(π * s))⁻¹ * rexp (-(x.ofLp 0 - a.ofLp 0) ^ 2 / (2 * (s / 2))) * ((√(π * s))⁻¹ * rexp (-(x.ofLp 1 - a.ofLp 1) ^ 2 / (2 * (s / 2)))) * ((√(π * s))⁻¹ * rexp (-(x.ofLp 2 - a.ofLp 2) ^ 2 / (2 * (s / 2)))) = rexp (-‖a - x‖ ^ 2 / s) / √(π * s) ^ 3
    rw [show -‖a-x‖^2/s= -(x 0-a 0)^2/(2*(s/2))+ -(x 1-a 1)^2/(2*(s/2))+ -(x 2-a 2)^2/(2*(s/2)) by simp [nsq];ring,exp_add,exp_add];/-> ⊢ … = rexp (-(x.ofLp 0 - a.ofLp 0) ^ 2 / (2 * (s / 2))) * rexp (-(x.ofLp 1 - a.ofLp 1) ^ 2 / (2 * (s / 2))) * rexp (-(x.ofLp 2 - a.ofLp 2) ^ 2 / (2 * (s / 2))) / √(π * s) ^ 3 -/ ring
  --> ⊢ (∏ x_1, if x_1 = k then f (x.ofLp x_1) else 1) = f (x.ofLp k)
  · simp
lemma ga1 {s:ℝ} (hs:0< s) (a):HI volume (ga s a) 1:=by
  simpa using gak hs a 0 (f:=fun _=>1) (v:=1) ⟨by simp,by simp⟩
open ProbabilityTheory in
lemma ga2 {s:ℝ} (hs:0< s) (a:Space) (k) (u v:ℝ):HI volume (fun x=>ga s a x*((x k-u)*(x k-v))) (s/2+(a k-u)*(a k-v)):=by
  apply gak hs a k (f:=fun x=>(x-u)*(x-v))
  --> ⊢ HI (gaussianReal (a.ofLp k) (s / 2).toNNReal) (fun x => (x - u) * (x - v)) …
  let m:=gaussianReal (a k) (s/2).toNNReal
  have l:MemLp id 2 m:=memLp_id_gaussianReal 2
  have h0:HI m (fun _=>1) 1:=⟨by simp,by simp⟩
  --> h0 : HI m (fun x => 1) 1
  have h1:HI m (fun x=>x) (a k):=⟨l.integrable (by simp),integral_id_gaussianReal⟩
  have h2:HI m (fun x=>(x-a k)^2) (s/2):=⟨(l.sub (memLp_const (a k))).integrable_sq,by
    --> ⊢ ∫ (x : ℝ), (x - a.ofLp k) ^ 2 ∂m = s / 2
    have:=variance_fun_id_gaussianReal (μ:=a k) (v:=(s/2).toNNReal)
    --> this : Var[fun x => x; gaussianReal (a.ofLp k) (s / 2).toNNReal] = ↑(s / 2).toNNReal
    rw [variance_eq_integral (by fun_prop)] at this
    --> this : ∫ (ω : ℝ), (ω - ∫ (x : ℝ), x ∂…) ^ 2 ∂gaussianReal (a.ofLp k) (s / 2).toNNReal = ↑(s / 2).toNNReal
    simpa [(half_pos hs).le] using this⟩
  exact ((h2.add (h1.mul (2*a k-u-v))).add (h0.mul (u*v-a k^2))).c (fun x=>by ring) (by ring)
lemma gao {s t:ℝ} (hs:0< s) (ht:0< t) (a b):HI volume (fun x=>ga s a x*ga t b x) (ga (s+t) a b):=
  ((ga1 (by positivity) _).mul _).c (fun x=>(gam hs ht a b x).symm) (mul_one _)
def Ph (s:ℝ) (a b:Space):ℝ:=∫u in Set.Ioi 0,π*ga (s+u) a b
def TT (s:ℝ):Set ℝ:={t|0< t∧s*t^2<1}
lemma TTe {s:ℝ} (h:0< s):TT s=Set.Ioo 0 (1/√s):=by
  ext t;refine and_congr_right fun ht=>?_
  --> t : ℝ;  ht : 0 < t  ⊢ s * t ^ 2 < 1 ↔ t < 1 / √s
  rw [lt_div_iff₀ (by positivity),←sq_lt_one_iff₀ (a:=t*√s) (by positivity),mul_pow,sq_sqrt h.le,mul_comm]
lemma PhT {s:ℝ} (h:0≤ s) (a b):Ph s a b=2/√π*∫t in TT s,exp (-‖a-b‖^2*t^2):=by
  have m:MeasurableSet (TT s):=by unfold TT;/-> ⊢ MeasurableSet {t | 0 < t ∧ s * t ^ 2 < 1} -/ measurability
  have e:(fun t:ℝ=>(t^2)⁻¹-s)''TT s=Set.Ioi 0:=by
    ext u;constructor
    --> u : ℝ  ⊢ u ∈ (fun t => (t ^ 2)⁻¹ - s) '' TT s → u ∈ Set.Ioi 0
    · rintro ⟨t,⟨p,q⟩,rfl⟩;simp only [Set.mem_Ioi,sub_pos];/-> t : ℝ;  p : 0 < t;  q : s * t ^ 2 < 1  ⊢ s < (t ^ 2)⁻¹ -/ rwa [←one_div,lt_div_iff₀ (by positivity)]
    --> u : ℝ  ⊢ u ∈ Set.Ioi 0 → u ∈ (fun t => (t ^ 2)⁻¹ - s) '' TT s
    · intro (p:0< u);have q:0< s+u:=by positivity
      --> p : 0 < u
      refine ⟨(√(s+u))⁻¹,⟨by positivity,?_⟩,by simp [q.le]⟩
      --> ⊢ s * (√(s + u))⁻¹ ^ 2 < 1
      rw [inv_pow,sq_sqrt q.le,mul_inv_lt_iff₀ q];/-> ⊢ s < 1 * (s + u) -/ linarith
  rw [Ph,←e,integral_image_eq_integral_abs_deriv_smul m (f:=fun t:ℝ=>(t^2)⁻¹-s) (fun t ht=>(((hasDerivAt_pow 2 t).inv (pow_pos ht.1 2).ne').sub_const s).hasDerivWithinAt) (fun x hx y hy e=>by simpa [sq_eq_sq₀ hx.1.le hy.1.le] using e),←integral_const_mul]
  --> ⊢ ∫ (x : ℝ) in TT s, |-(↑2 * x ^ (2 - 1)) / (x ^ 2) ^ 2| • (π * ga (s + ((x ^ 2)⁻¹ - s)) a b) = ∫ (a_1 : ℝ) in TT s, 2 / √π * rexp (-‖a - b‖ ^ 2 * a_1 ^ 2)
  refine setIntegral_congr_fun m fun t ⟨p,_⟩=>?_
  --> t : ℝ;  x✝ : t ∈ TT s;  p : 0 < t;  right✝ : s * t ^ 2 < 1
  --> ⊢ |-(↑2 * t ^ (2 - 1)) / (t ^ 2) ^ 2| • (π * ga (s + ((t ^ 2)⁻¹ - s)) a b) = 2 / √π * rexp (-‖a - b‖ ^ 2 * t ^ 2)
  simp [ga,abs_div,abs_of_pos p,sqrt_mul pi_pos.le,sqrt_sq p.le]
  --> ⊢ 2 * t / (t ^ 2) ^ 2 * (π * (rexp (-(‖a - b‖ ^ 2 * t ^ 2)) / (√π * t⁻¹) ^ 3)) = 2 / √π * rexp (-(‖a - b‖ ^ 2 * t ^ 2))
  field_simp;/-> ⊢ π = √π ^ 2 -/ simp [pi_pos.le]
lemma PhI {s:ℝ} (h:0< s) (a b):Ph s a b=2/√π*∫t in 0..1/√s,exp (-‖a-b‖^2*t^2):=by
  rw [PhT h.le,TTe h,intervalIntegral.integral_of_le (by positivity),integral_Ioc_eq_integral_Ioo]
lemma Ph0 {a b:Space} (h:a≠b):Ph 0 a b=1/‖a-b‖:=by
  rw [PhT le_rfl,show TT 0=Set.Ioi 0 by ext;simp [TT],integral_gaussian_Ioi,sqrt_div pi_pos.le,sqrt_sq (norm_nonneg _)];/-> ⊢ 2 / √π * (√π / ‖a - b‖ / 2) = 1 / ‖a - b‖ -/ field_simp
lemma Phle {s:ℝ} (hs:0≤ s) {a b:Space} (h:a≠b):Ph s a b≤1/‖a-b‖:=by
  rw [←Ph0 h,PhT hs,PhT le_rfl]
  refine mul_le_mul_of_nonneg_left (setIntegral_mono_set (integrable_exp_neg_mul_sq (pow_pos (norm_sub_pos_iff.2 h) 2)).integrableOn (.of_forall fun _=>exp_nonneg _) (.of_forall fun t ht=>⟨ht.1,by simp⟩)) (by positivity)
lemma PhH {s:ℝ} (h:0< s) (a b):HI (volume.restrict (Set.Ioi 0)) (fun u=>π*ga (s+u) a b) (Ph s a b):=by
  refine ⟨.of_integral_ne_zero (ne_of_gt (?_:0<Ph s a b)),rfl⟩
  --> ⊢ 0 < Ph s a b
  rw [PhI h];/-> ⊢ 0 < 2 / √π * ∫ (t : ℝ) in 0..1 / √s, rexp (-‖a - b‖ ^ 2 * t ^ 2) -/ exact mul_pos (by positivity) (intervalIntegral.intervalIntegral_pos_of_pos (Continuous.intervalIntegrable (by fun_prop) _ _) (fun _=>exp_pos _) (by positivity))
lemma Phc (s a b):Ph s a b=Ph s b a:=by simp only [Ph,gac _ a]
lemma erfI (s r:ℝ):erf (r/√s)=r*(2/√π*∫t in 0..1/√s,exp (-r^2*t^2)):=by
  have:=intervalIntegral.mul_integral_comp_mul_left (f:=fun t=>exp (-t^2)) (c:=r) (a:=0) (b:=1/√s)
  --> this : r * ∫ (x : ℝ) in 0..1 / √s, rexp (-(r * x) ^ 2) = ∫ (x : ℝ) in r * 0..r * (1 / √s), rexp (-x ^ 2)
  simp only [mul_zero,mul_one_div,mul_pow] at this
  --> this : r * ∫ (x : ℝ) in 0..1 / √s, rexp (-(r ^ 2 * x ^ 2)) = ∫ (x : ℝ) in 0..r / √s, rexp (-x ^ 2)
  simp only [erf,←this,neg_mul];/-> ⊢ 2 / √π * (r * ∫ (x : ℝ) in 0..1 / √s, rexp (-(r ^ 2 * x ^ 2))) = r * (2 / √π * ∫ (t : ℝ) in 0..1 / √s, rexp (-(r ^ 2 * t ^ 2))) -/ ring
lemma phI {s r:ℝ} (h:0< s) (hr:0≤ r):ph s (r^2)=2/√π*∫t in 0..1/√s,exp (-r^2*t^2):=by
  unfold ph;split_ifs with k
  --> k : r ^ 2 < 1e-14
  --> ⊢ 2 / √π / √s * boys 0 (r ^ 2 / s) = 2 / √π * ∫ (t : ℝ) in 0..1 / √s, rexp (-r ^ 2 * t ^ 2)
  · have:=intervalIntegral.mul_integral_comp_mul_left (f:=fun t=>exp (-r^2*t^2)) (c:=1/√s) (a:=0) (b:=1)
    --> this : 1 / √s * ∫ (x : ℝ) in 0..1, rexp (-r ^ 2 * (1 / √s * x) ^ 2) = ∫ (x : ℝ) in 1 / √s * 0..1 / √s * 1, rexp (-r ^ 2 * x ^ 2)
    simp only [mul_zero,mul_one,mul_pow,div_pow,sq_sqrt h.le] at this
    --> this : 1 / √s * ∫ (x : ℝ) in 0..1, rexp (-r ^ 2 * (1 ^ 2 / s * x ^ 2)) = ∫ (x : ℝ) in 0..1 / √s, rexp (-r ^ 2 * x ^ 2)
    rw [←this,boys,←mul_assoc];congr 1;ring;congr 1;ext t;/-> t : ℝ  ⊢ t ^ (2 * 0) * rexp (-(r ^ 2 / s) * t ^ 2) = rexp (-r ^ 2 * (1 ^ 2 / s * t ^ 2)) -/ ring_nf
  --> k : ¬r ^ 2 < 1e-14
  --> ⊢ erf √(r ^ 2 / s) / √(r ^ 2) = 2 / √π * ∫ (t : ℝ) in 0..1 / √s, rexp (-r ^ 2 * t ^ 2)
  · have:r≠0:=by rintro rfl;/-> hr : 0 ≤ 0;  k : ¬0 ^ 2 < 1e-14  ⊢ False -/ norm_num at k
    rw [sqrt_div (sq_nonneg _),sqrt_sq hr,erfI,mul_div_cancel_left₀ _ this]
lemma Phe {s:ℝ} (h:0< s) (a b):Ph s a b=ph s (‖a-b‖^2):=by rw [PhI h,phI h (norm_nonneg _)]
lemma Phg {s t:ℝ} (hs:0< s) (ht:0≤ t) (a b):HI volume (fun x=>ga s a x*Ph t x b) (Ph (s+t) a b):=by
  have H:=(PhH (s:=s+t) (by positivity) a b).ton (ν:=volume) (F:=fun p:ℝ×Space=>ga s a p.2*(π*ga (t+p.1) p.2 b)) (by unfold ga;fun_prop) (fun _=>by unfold ga;positivity) (by
    --> ⊢ ∀ᵐ (x : ℝ) ∂volume.restrict (Set.Ioi 0), HI volume (fun y => ga s a (x, y).2 * (π * ga (t + (x, y).1) (x, y).2 b)) (π * ga (s + t + x) a b)
    filter_upwards [ae_restrict_mem measurableSet_Ioi] with u (hu:0< u)
    --> u : ℝ;  hu : 0 < u  ⊢ HI volume (fun y => ga s a y * (π * ga (t + u) y b)) (π * ga (s + t + u) a b)
    exact ((gao hs (t:=t+u) (by positivity) a b).mul π).c (fun x=>by rw [gac _ b];ring) (by rw [add_assoc]))
  --> H : HI ((volume.restrict (Set.Ioi 0)).prod volume) (fun p => ga s a p.2 * (π * ga (t + p.1) p.2 b)) (Ph (s + t) a b)
  have:=HI.mk H.i.integral_prod_right ((integral_prod_symm _ H.i).symm.trans H.e)
  --> this : HI volume (fun y => ∫ (x : ℝ) in Set.Ioi 0, ga s a (x, y).2 * (π * ga (t + (x, y).1) (x, y).2 b)) (Ph (s + t) a b)
  exact this.c (fun x=>by dsimp only;rw [integral_const_mul,Ph]) rfl
lemma gan {s:ℝ} (hs:0< s) (a b):HI volume (fun x=>ga s a x/‖x-b‖) (Ph s a b):=by
  have:=Phg hs le_rfl a b
  --> this : HI volume (fun x => ga s a x * Ph 0 x b) (Ph (s + 0) a b)
  rw [add_zero] at this
  --> this : HI volume (fun x => ga s a x * Ph 0 x b) (Ph s a b)
  refine this.ae ?_
  --> ⊢ ∀ᵐ (x : Space), ga s a x * Ph 0 x b = ga s a x / ‖x - b‖
  filter_upwards [volume.ae_ne b] with x h;rw [Ph0 h];/-> x : Space;  h : x ≠ b  ⊢ ga s a x * (1 / ‖x - b‖) = ga s a x / ‖x - b‖ -/ ring
lemma gad {s t:ℝ} (hs:0< s) (ht:0< t) (a b):HI volume (fun p:Space×Space=>ga s a p.1*ga t b p.2/‖p.1-p.2‖) (Ph (s+t) a b):=
  (Phg hs ht.le a b).ton (by unfold ga;fun_prop) (fun _=>by unfold ga;positivity) (.of_forall fun x=>((gan ht b x).mul (ga s a x)).c (fun y=>by rw [norm_sub_rev];ring) (by rw [Phc]))
lemma Php {ι:Type*} (S:Finset ι) (c s:ι→ℝ) (a:ι→Space) (h:∀i,0< s i):0≤∑i∈S,∑j∈S,c i*c j*Ph (s i+s j) (a i) (a j):=by
  rw [←(HI.sum S fun i _=>HI.sum S fun j _=>(PhH (add_pos (h i) (h j)) (a i) (a j)).mul (c i*c j)).e]
  --> ⊢ 0 ≤ ∫ (x : ℝ) in Set.Ioi 0, ∑ i ∈ S, ∑ i_1 ∈ S, c i * c i_1 * (π * ga (s i + s i_1 + x) (a i) (a i_1))
  refine setIntegral_nonneg measurableSet_Ioi fun u (hu:0< u)=>?_
  --> u : ℝ;  hu : 0 < u  ⊢ 0 ≤ ∑ i ∈ S, ∑ i_1 ∈ S, c i * c i_1 * (π * ga (s i + s i_1 + u) (a i) (a i_1))
  have p i:=add_pos (h i) (half_pos hu)
  --> p : ∀ (i : ι), 0 < s i + u / 2
  have H:HI volume (fun x=>π*(∑i∈S,c i*ga (s i+u/2) (a i) x)^2) (∑i∈S,∑j∈S,c i*c j*(π*ga (s i+s j+u) (a i) (a j))):=by
    refine (HI.sum S fun i _=>HI.sum S fun j _=>((gao (p i) (p j) (a i) (a j)).mul π).mul (c i*c j)).c (fun x=>?_) ?_
    --> x : Space
    --> ⊢ ∑ i ∈ S, ∑ i_1 ∈ S, c i * c i_1 * (π * (ga (s i + u / 2) (a i) x * ga (s i_1 + u / 2) (a i_1) x)) = …
    · rw [sq,sum_mul_sum];simp only [mul_sum];sc i hi;sc j hj;/-> i : ι;  hi : i ∈ S;  j : ι;  hj : j ∈ S  ⊢ c i * c j * (π * (ga (s i + u / 2) (a i) x * ga (s j + u / 2) (a j) x)) = π * (c i * ga (s i + u / 2) (a i) x * (c j * ga (s j + u / 2) (a j) x)) -/ ring
    --> ⊢ ∑ i ∈ S, ∑ i_1 ∈ S, c i * c i_1 * (π * ga (s i + u / 2 + (s i_1 + u / 2)) (a i) (a i_1)) = ∑ i ∈ S, …
    · sc i hi;sc j hj;congr 3;/-> i : ι;  hi : i ∈ S;  j : ι;  hj : j ∈ S  ⊢ s i + u / 2 + (s j + u / 2) = s i + s j + u -/ ring
  rw [←H.e];/-> ⊢ 0 ≤ ∫ (x : Space), π * (∑ i ∈ S, c i * ga (s i + u / 2) (a i) x) ^ 2 -/ exact integral_nonneg fun x=>by positivity
def GS:Submodule ℝ (Space→ℝ):=.span ℝ (Set.range fun p:{s:ℝ//0< s}×Space=>ga p.1 p.2)
open Classical in
def gg (s:ℝ) (a:Space):GS:=if h:0< s then ⟨ga s a,Submodule.subset_span ⟨(⟨s,h⟩,a),rfl⟩⟩ else 0
lemma gge {s:ℝ} (h:0< s) (a):(gg s a).1=ga s a:=by simp [gg,h]
lemma Dx (c d:({s:ℝ//0< s}×Space)→₀ℝ):HI volume (fun p:Space×Space=>(c.sum fun i a=>a•ga i.1 i.2) p.1*(d.sum fun i a=>a•ga i.1 i.2) p.2/‖p.1-p.2‖) (∑i∈c.support,∑j∈d.support,c i*d j*Ph (i.1+j.1) i.2 j.2):=by
  refine (HI.sum c.support fun i _=>HI.sum d.support fun j _=>(gad i.1.2 j.1.2 i.2 j.2).mul (c i*d j)).c (fun x=>?_) rfl
  --> x : Space × Space
  --> ⊢ ∑ i ∈ c.support, ∑ i_1 ∈ d.support, c i * d i_1 * (ga (↑i.1) i.2 x.1 * ga (↑i_1.1) i_1.2 x.2 / ‖x.1 - x.2‖) = c.sum (fun i a => a • ga (↑i.1) i.2) x.1 * d.sum (fun i a => a • ga (↑i.1) i.2) x.2 / ‖x.1 - x.2‖
  simp only [Finsupp.sum,Finset.sum_apply,sum_mul_sum,sum_div];sc i hi;sc j hj;simp;/-> i : { s // 0 < s } × Space;  hi : i ∈ c.support;  j : { s // 0 < s } × Space;  hj : j ∈ d.support  ⊢ c i * d j * (ga (↑i.1) i.2 x.1 * ga (↑j.1) j.2 x.2 / ‖x.1 - x.2‖) = c i * ga (↑i.1) i.2 x.1 * (d j * ga (↑j.1) j.2 x.2) / ‖x.1 - x.2‖ -/ ring
lemma Di (f g:GS):Integrable fun p:Space×Space=>f.1 p.1*g.1 p.2/‖p.1-p.2‖:=by
  obtain ⟨c,h⟩:=Finsupp.mem_span_range_iff_exists_finsupp.1 f.2
  --> c : { s // 0 < s } × Space →₀ ℝ;  h : (c.sum fun i a => a • ga (↑i.1) i.2) = ↑f
  obtain ⟨d,k⟩:=Finsupp.mem_span_range_iff_exists_finsupp.1 g.2
  --> d : { s // 0 < s } × Space →₀ ℝ;  k : (d.sum fun i a => a • ga (↑i.1) i.2) = ↑g
  rw [←h,←k];/-> ⊢ Integrable (fun p => c.sum (fun i a => a • ga (↑i.1) i.2) p.1 * d.sum (fun i a => a • ga (↑i.1) i.2) p.2 / ‖p.1 - p.2‖) volume -/ exact (Dx c d).i
def DD:GS→ₗ[ℝ]GS→ₗ[ℝ]ℝ:=LinearMap.mk₂ ℝ (fun f g=>∫p:Space×Space,f.1 p.1*g.1 p.2/‖p.1-p.2‖)
  (fun f g h=>by rw [←integral_add (Di _ _) (Di _ _)];/-> ⊢ ∫ (p : Space × Space), ↑(f + g) p.1 * ↑h p.2 / ‖p.1 - p.2‖ = ∫ (a : Space × Space), ↑f a.1 * ↑h a.2 / ‖a.1 - a.2‖ + ↑g a.1 * ↑h a.2 / ‖a.1 - a.2‖ -/ simp [add_mul,add_div])
  (fun c f g=>by rw [←integral_smul];congr 1;ext;simp;/-> x✝ : Space × Space  ⊢ c * ↑f x✝.1 * ↑g x✝.2 / ‖x✝.1 - x✝.2‖ = c * (↑f x✝.1 * ↑g x✝.2 / ‖x✝.1 - x✝.2‖) -/ ring)
  (fun f g h=>by rw [←integral_add (Di _ _) (Di _ _)];/-> ⊢ ∫ (p : Space × Space), ↑f p.1 * ↑(g + h) p.2 / ‖p.1 - p.2‖ = ∫ (a : Space × Space), ↑f a.1 * ↑g a.2 / ‖a.1 - a.2‖ + ↑f a.1 * ↑h a.2 / ‖a.1 - a.2‖ -/ simp [mul_add,add_div])
  (fun c f g=>by rw [←integral_smul];congr 1;ext;simp;/-> x✝ : Space × Space  ⊢ ↑f x✝.1 * (c * ↑g x✝.2) / ‖x✝.1 - x✝.2‖ = c * (↑f x✝.1 * ↑g x✝.2 / ‖x✝.1 - x✝.2‖) -/ ring)
lemma DH (f g:GS):HI volume (fun p:Space×Space=>f.1 p.1*g.1 p.2/‖p.1-p.2‖) (DD f g):=⟨Di f g,rfl⟩
lemma Dc (f g):DD f g=DD g f:=by
  rw [←(DH f g).e,←((DH g f).mp (ν:=volume) Measure.measurePreserving_swap).e];/-> ⊢ ∫ (x : Space × Space), ↑f x.1 * ↑g x.2 / ‖x.1 - x.2‖ = ∫ (x : Space × Space), ↑g x.swap.1 * ↑f x.swap.2 / ‖x.swap.1 - x.swap.2‖ -/ simp [mul_comm,norm_sub_rev]
lemma Dp (f):0≤DD f f:=by
  obtain ⟨c,h⟩:=Finsupp.mem_span_range_iff_exists_finsupp.1 f.2
  --> c : { s // 0 < s } × Space →₀ ℝ;  h : (c.sum fun i a => a • ga (↑i.1) i.2) = ↑f
  rw [←(DH f f).e,←h,(Dx c c).e];/-> ⊢ 0 ≤ ∑ i ∈ c.support, ∑ j ∈ c.support, c i * c j * Ph (↑i.1 + ↑j.1) i.2 j.2 -/ exact Php c.support c (fun i=>i.1.1) _ fun i=>i.1.2
lemma Dg {s t:ℝ} (hs:0< s) (ht:0< t) (a b):DD (gg s a) (gg t b)=ph (s+t) (‖a-b‖^2):=by
  rw [←(DH _ _).e,gge hs,gge ht,(gad hs ht a b).e,Phe (by positivity)]
lemma Ds (f g):DD (f-g) (f-g)=DD f f-2*DD f g+DD g g:=by simp [Dc g f];/-> ⊢ (DD f) f - (DD f) g - ((DD f) g - (DD g) g) = (DD f) f - 2 * (DD f) g + (DD g) g -/ ring
def Dn (f:GS):ℝ:=√(DD f f)
lemma Dt (f g):Dn (f+g)≤Dn f+Dn g:=by
  have:=discrim_le_zero (a:=DD f f) (b:=2*DD f g) (c:=DD g g) fun t=>by have:=Dp (t•f+g);simp [Dc g f] at this;/-> t : ℝ;  this : 0 ≤ t * (t * (DD f) f + (DD f) g) + (t * (DD f) g + (DD g) g)  ⊢ 0 ≤ (DD f) f * (t * t) + 2 * (DD f) g * t + (DD g) g -/ linarith
  --> this : discrim ((DD f) f) (2 * (DD f) g) ((DD g) g) ≤ 0
  have k:DD f g≤√(DD f f)*√(DD g g):=by rw [←sqrt_mul (Dp f)];apply le_sqrt_of_sq_le;unfold discrim at this;/-> this : (2 * (DD f) g) ^ 2 - 4 * (DD f) f * (DD g) g ≤ 0  ⊢ (DD f) g ^ 2 ≤ (DD f) f * (DD g) g -/ linarith
  unfold Dn;rw [sqrt_le_left (by positivity)];simp [Dc g f];/-> ⊢ (DD f) f + (DD f) g + ((DD f) g + (DD g) g) ≤ (√((DD f) f) + √((DD g) g)) ^ 2 -/ linarith [sq_sqrt (Dp f),sq_sqrt (Dp g)]
def pd (f:Space→ℝ) (k:Fin 3) (x:Space):ℝ:=fderiv ℝ f x (EuclideanSpace.single k 1)
lemma gas (s a):ContDiff ℝ (⊤:ℕ∞) (ga s a):=
  ((((contDiff_const.sub contDiff_id).norm_sq ℝ).neg.div_const s).exp).div_const _
lemma gap (s a k x):pd (ga s a) k x= -2/s*(x k-a k)*ga s a x:=by
  have:HasFDerivAt (ga s a) _ x:=((((hasFDerivAt_id (𝕜:=ℝ) x).const_sub a).norm_sq.neg.mul_const s⁻¹).exp).mul_const (√(π*s)^3)⁻¹
  --> this : HasFDerivAt (ga s a) ((√(π * s) ^ 3)⁻¹ • rexp ((-fun x => ‖a - id x‖ ^ 2) x * s⁻¹) • s⁻¹ • -(2 • (innerSL ℝ) (a - id x) ∘SL (-ContinuousLinearMap.id ℝ Space))) x
  rw [pd,this.fderiv];simp [ga,EuclideanSpace.inner_single_right,div_eq_mul_inv];/-> ⊢ (√(π * s) ^ 3)⁻¹ * (rexp (-(‖a - x‖ ^ 2 * s⁻¹)) * (s⁻¹ * (2 * (x.ofLp k - a.ofLp k)))) = 2 * s⁻¹ * (x.ofLp k - a.ofLp k) * (rexp (-(‖a - x‖ ^ 2 * s⁻¹)) * (√(π * s) ^ 3)⁻¹) -/ ring
lemma gat {s t:ℝ} (hs:0< s) (ht:0< t) (a b):HI volume (fun x=>∑k,pd (ga s a) k x*pd (ga t b) k x/2) (ga (s+t) a b*(3/(s+t)-2*‖a-b‖^2/(s+t)^2)):=by
  refine (HI.sum univ fun k _=>(ga2 (s:=s*t/(s+t)) (by positivity) (mid s t a b) k (a k) (b k)).mul (2/s/t*ga (s+t) a b)).c (fun x=>?_) ?_
  --> x : Space
  --> ⊢ ∑ i, 2 / s / t * ga (s + t) a b * (ga (s * t / (s + t)) (mid s t a b) x * ((x.ofLp i - a.ofLp i) * (x.ofLp i - b.ofLp i))) = …
  · sc k hk;rw [gap,gap];/-> k : Fin 3;  hk : k ∈ univ  ⊢ 2 / s / t * ga (s + t) a b * (… * ((x.ofLp k - a.ofLp k) * (x.ofLp k - b.ofLp k))) = -2 / s * (x.ofLp k - a.ofLp k) * ga s a x * (-2 / t * (x.ofLp k - b.ofLp k) * ga t b x) / 2 -/ linear_combination (-2/s/t*(x k-a k)*(x k-b k))*gam hs ht a b x
  --> ⊢ ∑ i, 2 / s / t * ga (s + t) a b * (s * t / (s + t) / 2 + ((mid s t a b).ofLp i - a.ofLp i) * ((mid s t a b).ofLp i - b.ofLp i)) = ga (s + t) a b * …
  · simp [Fin.sum_univ_three,nsq,mid];field_simp;ring
abbrev Cf (n:ℕ):=Fin n→Space
def pD {n} (f:Cf n→ℝ) (i:Fin n) (k:Fin 3) (x:Cf n):ℝ:=fderiv ℝ f x (Pi.single i (EuclideanSpace.single k 1))
lemma pDu {n} {f:Cf n→ℝ} (h:ContDiff ℝ (⊤:ℕ∞) f) (i k x y):pD f i k (Function.update x i y)=pd (fun y=>f (Function.update x i y)) k y:=by
  have:HasFDerivAt (fun y=>f (Function.update x i y)) _ y:=((h.differentiable (by simp) _).hasFDerivAt).comp y (hasFDerivAt_update (𝕜:=ℝ) x (i:=i) y)
  --> this : HasFDerivAt (fun y => f (Function.update x i y)) (fderiv ℝ f (Function.update x i y) ∘SL ContinuousLinearMap.pi (Pi.single i (ContinuousLinearMap.id ℝ Space))) y
  rw [pd,this.fderiv,pD];simp only [ContinuousLinearMap.comp_apply];congr 1;funext j;by_cases e:j=i
  --> j : Fin n;  e : j = i
  --> ⊢ Pi.single i (EuclideanSpace.single k 1) j = (ContinuousLinearMap.pi (Pi.single i (ContinuousLinearMap.id ℝ Space))) (EuclideanSpace.single k 1) j
  · subst e;/-> this : HasFDerivAt (fun y => f (Function.update x j y)) (fderiv ℝ f (Function.update x j y) ∘SL ContinuousLinearMap.pi (Pi.single j (ContinuousLinearMap.id ℝ Space))) y  ⊢ Pi.single j (EuclideanSpace.single k 1) j = (ContinuousLinearMap.pi (Pi.single j (ContinuousLinearMap.id ℝ Space))) (EuclideanSpace.single k 1) j -/ simp
  --> j : Fin n;  e : ¬j = i
  --> ⊢ Pi.single i (EuclideanSpace.single k 1) j = (ContinuousLinearMap.pi (Pi.single i (ContinuousLinearMap.id ℝ Space))) (EuclideanSpace.single k 1) j
  · simp [e]
def v3 (f:ℕ→ℝ):Space:=!₂[f 0,f 1,f 2]
lemma v3n (f g):‖v3 f-v3 g‖^2=n2 (f 0-g 0) (f 1-g 1) (f 2-g 2):=by rw [nsq];simp [v3,n2,sq]
def Vn (x:Space):ℝ:=∑a∈range 36,ZZ a/‖x-v3 (RR a)‖
lemma nuce:nuclei=(List.range 36).map fun a=>((ZZ a:ℝ),v3 (RR a)):=by
  simp only [nuclei,List.range_succ_eq_map,List.range_zero,List.map_cons,List.map_nil,List.cons.injEq]
  and_intros <;> norm_num [ZZ,v3,RR,XX]
lemma lsum (n) (f:ℕ→ℝ):((List.range n).map f).sum=∑i∈range n,f i:=rfl
lemma nre (n) (f:ℕ→ℝ×Space):nuclearRepulsion ((List.range n).map f)=∑a∈range n,∑b∈range (n-(a+1)),(f a).1*(f (a+1+b)).1/‖(f a).2-(f (a+1+b)).2‖:=by
  induction n generalizing f with
  | zero=>simp [nuclearRepulsion]
  | succ n h=>
    rw [List.range_succ_eq_map,sum_range_succ',add_comm];simp only [List.map_cons,nuclearRepulsion,List.map_map,h,lsum,Nat.add_sub_add_right]
    simp [add_comm,add_left_comm,add_assoc]
lemma pote (x):(molecule 148 74 nuclei).potential x=(∑i,∑j∈Iio i,1/‖x i-x j‖)-∑i,Vn (x i)+en:=by
  simp only [molecule,coulomb,nuce,nre,List.map_map,lsum,sum_sub_distrib,Vn,en,←v3n,sqrt_sq (norm_nonneg _),Function.comp]
lemma kine (f x):kinetic (molecule 148 74 nuclei).mass f x=∑i,∑k,pD f i k x^2/2:=by simp only [kinetic,molecule,pD,mul_one]
lemma half {n} (f:Fin n→Fin n→ℝ) (h:∀i j,f i j=f j i):∑i,∑j,f i j=2*∑i,∑j∈Iio i,f i j+∑i,f i i := …  -- left out, as it's much like another proof
lemma HI.pi {n} {f:Fin n→Space→ℝ} {v:Fin n→ℝ} (h:∀i,HI volume (f i) (v i)):HI volume (fun x:Cf n=>∏i,f i (x i)) (∏i,v i) := …  -- left out, as it's much like another proof
lemma pi1 {n} {f:Fin n→Space→ℝ} {v:Fin n→ℝ} (h:∀i,HI volume (f i) (v i)) (i) {g:Space→ℝ} {w} (k:HI volume g w):HI volume (fun x:Cf n=>g (x i)*∏j∈univ.erase i,f j (x j)) (w*∏j∈univ.erase i,v j):=by
  refine (HI.pi (f:=fun j x=>if j=i then g x else f j x) (v:=fun j=>if j=i then w else v j) fun j=>by split_ifs;exact k;exact h j).c (fun x=>?_) ?_ <;> simp [prod_ite,filter_eq',filter_ne']
lemma pi2 {n} {f:Fin (n+2)→Space→ℝ} {v:Fin (n+2)→ℝ} (h:∀i,HI volume (f i) (v i)) (i j) (e:j≠i) {w} (k:HI volume (fun p:Space×Space=>f i p.1*f j p.2/‖p.1-p.2‖) w):HI volume (fun x:Cf (n+2)=>(∏l,f l (x l))/‖x i-x j‖) (w*∏l,if l=i∨l=j then 1 else v l):=by
  obtain ⟨j,rfl⟩:=Fin.exists_succAbove_eq e
  --> j : Fin (n + 1);  e : i.succAbove j ≠ i
  --> k : HI volume (fun p => f i p.1 * f (i.succAbove j) p.2 / ‖p.1 - p.2‖) w
  --> ⊢ HI volume (fun x => (∏ l, f l (x l)) / ‖x i - x (i.succAbove j)‖) (w * ∏ l, if l = i ∨ l = i.succAbove j then 1 else v l)
  have a:=(k.prod (HI.pi fun l=>h (i.succAbove (j.succAbove l)))).mp (measurePreserving_prodAssoc (volume:Measure Space) (volume:Measure Space) (volume:Measure (Cf n))).symm
  --> a : HI (volume.prod (volume.prod volume)) (fun x => f i (MeasurableEquiv.prodAssoc.symm x).1.1 * f (i.succAbove j) (MeasurableEquiv.prodAssoc.symm x).1.2 / ‖(MeasurableEquiv.prodAssoc.symm x).1.1 - (MeasurableEquiv.prodAssoc.symm x).1.2‖ * ∏ i_1, f (i.succAbove (j.succAbove i_1)) ((MeasurableEquiv.prodAssoc.symm x).2 i_1)) (w * ∏ i_1, v (i.succAbove (j.succAbove i_1)))
  have b:=(a.mp ((MeasurePreserving.id volume).prod (volume_preserving_piFinSuccAbove (fun _=>Space) j))).mp (volume_preserving_piFinSuccAbove (fun _=>Space) i)
  refine b.c (fun x=>?_) ?_
  --> x : Fin (n + 1 + 1) → Space  ⊢ (long)
  · rw [Fin.prod_univ_succAbove _ i,Fin.prod_univ_succAbove _ j];simp [MeasurableEquiv.prodAssoc,Fin.removeNth];/-> ⊢ f i (x i) * f (i.succAbove j) (x (i.succAbove j)) / ‖x i - x (i.succAbove j)‖ * ∏ x_1, f (i.succAbove (j.succAbove x_1)) (x (i.succAbove (j.succAbove x_1))) = f i (x i) * (f (i.succAbove j) (x (i.succAbove j)) * ∏ x_1, f (i.succAbove (j.succAbove x_1)) (x (i.succAbove (j.succAbove x_1)))) / ‖x i - x (i.succAbove j)‖ -/ ring
  --> ⊢ w * ∏ i_1, v (i.succAbove (j.succAbove i_1)) = w * ∏ l, if l = i ∨ l = i.succAbove j then 1 else v l
  · rw [Fin.prod_univ_succAbove _ i,Fin.prod_univ_succAbove _ j];/-> ⊢ … = w * ((if i = i ∨ i = i.succAbove j then 1 else v i) * ((if i.succAbove j = i ∨ i.succAbove j = i.succAbove j then 1 else v (i.succAbove j)) * ∏ i_1, if i.succAbove (j.succAbove i_1) = i ∨ i.succAbove (j.succAbove i_1) = i.succAbove j then 1 else v (i.succAbove (j.succAbove i_1)))) -/ simp
section
variable {n:ℕ}
def SG (n):Finset (Equiv.Perm (Fin n)):=univ.filter fun σ=>∀i,(σ i).val<74↔i.val<74
lemma SGm {σ}:σ∈SG n↔∀i,(σ i).val<74↔i.val<74:=by simp [SG]
def sn (σ:Equiv.Perm (Fin n)):ℝ:=((Equiv.Perm.sign σ:ℤ):ℝ)
lemma sn2 (σ:Equiv.Perm (Fin n)):sn σ*sn σ=1:=by unfold sn;rcases Int.units_eq_one_or (Equiv.Perm.sign σ) with h|h <;> simp [h]
lemma sns (σ:Equiv.Perm (Fin n)) {i j} (h:i≠j):sn (σ*Equiv.swap i j)= -sn σ:=by simp [sn,h]
lemma SGs {σ} (h:σ∈SG n) (i j):σ*Equiv.swap i j∈SG n↔(i.val<74↔j.val<74) := …  -- left out, as it's much like another proof
def Sl (f:Fin n→Space→ℝ) (x:Cf n):ℝ:=∑σ∈SG n,sn σ*∏i,f (σ i) (x i)
variable {f:Fin n→Space→ℝ}
lemma Slp:Pauli 74 (Sl f):=by
  intro i j e h x
  --> i j : Fin n;  e : i ≠ j;  h : ↑i < 74 ↔ ↑j < 74;  x : Fin n → Space
  --> ⊢ Sl f (x ∘ ⇑(Equiv.swap i j)) = -Sl f x
  rw [Sl,Sl,←sum_neg_distrib]
  --> ⊢ ∑ σ ∈ SG n, sn σ * ∏ i_1, f (σ i_1) ((x ∘ ⇑(Equiv.swap i j)) i_1) = ∑ x_1 ∈ SG n, -(sn x_1 * ∏ i, f (x_1 i) (x i))
  refine sum_nbij' (·*Equiv.swap i j) (·*Equiv.swap i j) (fun σ k=>(SGs k i j).2 h) (fun σ k=>(SGs k i j).2 h) (by simp) (by simp) fun σ _=>?_
  --> σ : Equiv.Perm (Fin n);  x✝ : σ ∈ SG n
  --> ⊢ … = -(sn (σ * Equiv.swap i j) * ∏ i_1, f ((σ * Equiv.swap i j) i_1) (x i_1))
  rw [sns _ e,←Equiv.prod_comp (Equiv.swap i j)];/-> ⊢ sn σ * ∏ i_1, f (σ ((Equiv.swap i j) i_1)) ((x ∘ ⇑(Equiv.swap i j)) ((Equiv.swap i j) i_1)) = -(-sn σ * …) -/ simp
lemma Sls (h:∀i,ContDiff ℝ (⊤:ℕ∞) (f i)):ContDiff ℝ (⊤:ℕ∞) (Sl f):=
  ContDiff.sum fun σ _=>contDiff_const.mul (contDiff_prod fun i _=>(h _).comp (contDiff_apply ℝ _ i))
lemma pds {ι:Type*} (s:Finset ι) (c:ι→ℝ) {g:ι→Space→ℝ} (h:∀i,ContDiff ℝ (⊤:ℕ∞) (g i)) (k x):pd (fun x=>∑i∈s,c i*g i x) k x=∑i∈s,c i*pd (g i) k x:=by
  rw [pd,(HasFDerivAt.fun_sum fun i _=>((h i).differentiable (by simp) x).hasFDerivAt.const_mul (c i)).fderiv];/-> ⊢ (∑ i ∈ s, c i • fderiv ℝ (g i) x) (EuclideanSpace.single k 1) = ∑ i ∈ s, c i * pd (g i) k x -/ simp [pd]
lemma Slu (i x y):Sl f (Function.update x i y)=∑σ∈SG n,(sn σ*∏j∈univ.erase i,f (σ j) (x j))*f (σ i) y:=by
  unfold Sl;sc σ h;rw [←prod_erase_mul _ _ (mem_univ i),mul_assoc];congr 2
  --> σ : Equiv.Perm (Fin n);  h : σ ∈ SG n
  --> ⊢ ∏ x_1 ∈ univ.erase i, f (σ x_1) (Function.update x i y x_1) = ∏ j ∈ univ.erase i, f (σ j) (x j)
  · exact prod_congr rfl fun j h=>by simp [ne_of_mem_erase h]
  --> σ : Equiv.Perm (Fin n);  h : σ ∈ SG n  ⊢ f (σ i) (Function.update x i y i) = f (σ i) y
  · simp
lemma two (σ τ:Equiv.Perm (Fin n)) (i j) (h:∀l,l≠i→l≠j→σ l=τ l):τ=σ∨τ=σ*Equiv.swap i j := …  -- left out, as it's proved elsewhere
variable (o:∀σ∈SG n,∀τ∈SG n,∀i,HI volume (fun x=>f (σ i) x*f (τ i) x) (if σ i=τ i then 1 else 0))
include o
lemma Sl0:HI volume (fun x=>Sl f x^2) (SG n).card:=by
  refine (HI.sum (SG n) fun σ hσ=>HI.sum (SG n) fun τ hτ=>(HI.pi fun i=>o σ hσ τ hτ i).mul (sn σ*sn τ)).c (fun x=>?_) ?_
  --> x : Cf n
  --> ⊢ ∑ i ∈ SG n, ∑ i_1 ∈ SG n, sn i * sn i_1 * ∏ i_2, f (i i_2) (x i_2) * f (i_1 i_2) (x i_2) = Sl f x ^ 2
  · rw [sq,Sl,sum_mul_sum];sc σ h;sc τ k;rw [prod_mul_distrib];/-> σ : Equiv.Perm (Fin n);  h : σ ∈ SG n;  τ : Equiv.Perm (Fin n);  k : τ ∈ SG n  ⊢ sn σ * sn τ * ((∏ x_1, f (σ x_1) (x x_1)) * ∏ x_1, f (τ x_1) (x x_1)) = (sn σ * ∏ i, f (σ i) (x i)) * (sn τ * ∏ i, f (τ i) (x i)) -/ ring
  --> ⊢ (∑ i ∈ SG n, ∑ i_1 ∈ SG n, sn i * sn i_1 * ∏ i_2, if i i_2 = i_1 i_2 then 1 else 0) = ↑(#(SG n))
  · simp +contextual [prod_boole,←Equiv.ext_iff,sn2]
lemma Sl1 (h:∀i,ContDiff ℝ (⊤:ℕ∞) (f i)) (c:ℝ) (V:Space→ℝ) {t:Fin n→Fin n→ℝ} (k:∀a b,HI volume (fun x=>c*(∑k,pd (f a) k x*pd (f b) k x/2)+V x*(f a x*f b x)) (t a b)):
    HI volume (fun x=>∑i,(c*(∑k,pD (Sl f) i k x^2/2)+V (x i)*Sl f x^2)) ((SG n).card*∑a,t a a):=by
  refine (HI.sum univ fun i _=>HI.sum (SG n) fun σ hσ=>HI.sum (SG n) fun τ hτ=>(pi1 (fun i=>o σ hσ τ hτ i) i (k (σ i) (τ i))).mul (sn σ*sn τ)).c (fun x=>?_) ?_
  --> x : Cf n
  --> ⊢ ∑ i, ∑ i_1 ∈ SG n, ∑ i_2 ∈ SG n, sn i_1 * sn i_2 * ((c * ∑ k, pd (f (i_1 i)) k (x i) * pd (f (i_2 i)) k (x i) / 2 + V (x i) * (f (i_1 i) (x i) * f (i_2 i) (x i))) * ∏ j ∈ univ.erase i, f (i_1 j) (x j) * f (i_2 j) (x j)) = …
  · sc i hi
    --> i : Fin n;  hi : i ∈ univ  ⊢ … = c * ∑ k, pD (Sl f) i k x ^ 2 / 2 + V (x i) * Sl f x ^ 2
    have a:=Slu (f:=f) i x (x i)
    --> a : Sl f (Function.update x i (x i)) = ∑ σ ∈ SG n, (sn σ * ∏ j ∈ univ.erase i, f (σ j) (x j)) * f (σ i) (x i)
    have b k:=pDu (Sls h) i k x (x i)
    --> b : ∀ (k : Fin 3), pD (Sl f) i k (Function.update x i (x i)) = pd (fun y => Sl f (Function.update x i y)) k (x i)
    simp only [Slu,pds _ _ (fun σ:Equiv.Perm (Fin n)=>h (σ i))] at b
    --> b : ∀ (k : Fin 3), … = ∑ i_1 ∈ SG n, (sn i_1 * ∏ j ∈ univ.erase i, f (i_1 j) (x j)) * pd (f (i_1 i)) k (x i)
    simp only [Function.update_eq_self] at a b
    --> a : Sl f x = ∑ σ ∈ SG n, (sn σ * ∏ j ∈ univ.erase i, f (σ j) (x j)) * f (σ i) (x i)
    --> b : ∀ (k : Fin 3), pD (Sl f) i k x = …
    simp only [a,b,Fin.sum_univ_three,sq,sum_mul_sum]
    simp only [sum_div,←sum_add_distrib,mul_sum];sc σ h;sc τ k;rw [prod_mul_distrib];/-> σ : Equiv.Perm (Fin n);  h : σ ∈ SG n;  τ : Equiv.Perm (Fin n);  k : τ ∈ SG n  ⊢ (long) -/ ring
  --> ⊢ ∑ i, ∑ i_1 ∈ SG n, ∑ i_2 ∈ SG n, sn i_1 * sn i_2 * (t (i_1 i) (i_2 i) * ∏ j ∈ univ.erase i, if i_1 j = i_2 j then 1 else 0) = ↑(#(SG n)) * ∑ a, t a a
  · rw [sum_comm,←nsmul_eq_mul,←sum_const];sc σ hs
    --> σ : Equiv.Perm (Fin n);  hs : σ ∈ SG n
    --> ⊢ ∑ x, ∑ i ∈ SG n, sn σ * sn i * (t (σ x) (i x) * ∏ j ∈ univ.erase x, if σ j = i j then 1 else 0) = ∑ a, t a a
    rw [←Equiv.sum_comp σ fun a=>t a a];sc i hi
    --> i : Fin n;  hi : i ∈ univ
    --> ⊢ ∑ i_1 ∈ SG n, sn σ * sn i_1 * (t (σ i) (i_1 i) * ∏ j ∈ univ.erase i, if σ j = i_1 j then 1 else 0) = t (σ i) (σ i)
    rw [sum_eq_single_of_mem σ hs];/-> ⊢ sn σ * sn σ * (t (σ i) (σ i) * ∏ j ∈ univ.erase i, if σ j = σ j then 1 else 0) = t (σ i) (σ i) -/ simp [sn2]
    --> ⊢ ∀ b ∈ SG n, b ≠ σ → sn σ * sn b * (t (σ i) (b i) * ∏ j ∈ univ.erase i, if σ j = b j then 1 else 0) = 0
    intro τ _ e;rw [prod_boole,if_neg];/-> τ : Equiv.Perm (Fin n);  a✝ : τ ∈ SG n;  e : τ ≠ σ  ⊢ sn σ * sn τ * (t (σ i) (τ i) * 0) = 0 -/ simp
    --> τ : Equiv.Perm (Fin n);  a✝ : τ ∈ SG n;  e : τ ≠ σ  ⊢ ¬∀ i_1 ∈ univ.erase i, σ i_1 = τ i_1
    intro q;have:=two σ τ i i fun l a _=>q l (by simpa)
    --> q : ∀ i_1 ∈ univ.erase i, σ i_1 = τ i_1;  this : τ = σ ∨ τ = σ * Equiv.swap i i  ⊢ False
    simp [←Equiv.Perm.one_def,e] at this
end
lemma Sl2 {n} {f:Fin (n+2)→Space→ℝ} (o:∀σ∈SG (n+2),∀τ∈SG (n+2),∀i,HI volume (fun x=>f (σ i) x*f (τ i) x) (if σ i=τ i then 1 else 0)) (p:Fin (n+2)→Fin (n+2)→GS) (hp:∀a b x,(p a b).1 x=f a x*f b x):
    HI volume (fun x=>(∑i,∑j∈Iio i,1/‖x i-x j‖)*Sl f x^2) ((SG (n+2)).card*((∑a,∑b,(DD (p a a) (p b b)-if (a.val<74↔b.val<74) then DD (p a b) (p a b) else 0))/2)):=by
  have ps a b:p a b=p b a:=by ext x;/-> x : Space  ⊢ ↑(p a b) x = ↑(p b a) x -/ simp [hp,mul_comm]
  let W (a b:Fin (n+2)):=DD (p a a) (p b b)-if (a.val<74↔b.val<74) then DD (p a b) (p a b) else 0
  have H (i j) (e:j≠i):HI volume (fun x=>1/‖x i-x j‖*Sl f x^2) (∑σ∈SG (n+2),W (σ i) (σ j)):=by
    refine (HI.sum (SG _) fun σ hσ=>HI.sum (SG _) fun τ hτ=>(pi2 (fun i=>o σ hσ τ hτ i) i j e ((DH (p (σ i) (τ i)) (p (σ j) (τ j))).c (fun x=>by simp only [hp]) rfl)).mul (sn σ*sn τ)).c (fun x=>?_) ?_
    --> x : Cf (n + 2)
    --> ⊢ ∑ i_1 ∈ SG (n + 2), ∑ i_2 ∈ SG (n + 2), sn i_1 * sn i_2 * ((∏ l, f (i_1 l) (x l) * f (i_2 l) (x l)) / ‖x i - x j‖) = 1 / ‖x i - x j‖ * Sl f x ^ 2
    · rw [sq,Sl,sum_mul_sum];simp only [mul_sum];sc σ h;sc τ k;rw [prod_mul_distrib];/-> σ : Equiv.Perm (Fin (n + 2));  h : σ ∈ SG (n + 2);  τ : Equiv.Perm (Fin (n + 2));  k : τ ∈ SG (n + 2)  ⊢ sn σ * sn τ * (((∏ x_1, f (σ x_1) (x x_1)) * ∏ x_1, f (τ x_1) (x x_1)) / ‖x i - x j‖) = 1 / ‖x i - x j‖ * ((sn σ * ∏ i, f (σ i) (x i)) * (sn τ * ∏ i, f (τ i) (x i))) -/ ring
    --> ⊢ ∑ i_1 ∈ SG (n + 2), ∑ i_2 ∈ SG (n + 2), sn i_1 * sn i_2 * ((DD (p (i_1 i) (i_2 i))) (p (i_1 j) (i_2 j)) * ∏ l, if l = i ∨ l = j then 1 else if i_1 l = i_2 l then 1 else 0) = ∑ σ ∈ SG (n + 2), W (σ i) (σ j)
    sc σ hs
    --> σ : Equiv.Perm (Fin (n + 2));  hs : σ ∈ SG (n + 2)
    --> ⊢ ∑ i_1 ∈ SG (n + 2), sn σ * sn i_1 * ((DD (p (σ i) (i_1 i))) (p (σ j) (i_1 j)) * ∏ l, if l = i ∨ l = j then 1 else if σ l = i_1 l then 1 else 0) = W (σ i) (σ j)
    have ne:σ*Equiv.swap i j≠σ:=by simp [e.symm]
    trans ∑τ∈SG (n+2),((if τ=σ then DD (p (σ i) (σ i)) (p (σ j) (σ j)) else 0)-if τ=σ*Equiv.swap i j then DD (p (σ i) (σ j)) (p (σ i) (σ j)) else 0)
    --> ⊢ … = ∑ τ ∈ SG (n + 2), ((if τ = σ then (DD (p (σ i) (σ i))) (p (σ j) (σ j)) else 0) - if τ = σ * Equiv.swap i j then (DD (p (σ i) (σ j))) (p (σ i) (σ j)) else 0)
    · sc τ ht
      --> τ : Equiv.Perm (Fin (n + 2));  ht : τ ∈ SG (n + 2)
      --> ⊢ sn σ * sn τ * ((DD (p (σ i) (τ i))) (p (σ j) (τ j)) * ∏ l, if l = i ∨ l = j then 1 else if σ l = τ l then 1 else 0) = … - …
      by_cases a:τ=σ
      --> a : τ = σ
      · rw [a,if_neg ne.symm];/-> ⊢ sn σ * sn σ * (… * ∏ l, if l = i ∨ l = j then 1 else if σ l = σ l then 1 else 0) = (if σ = σ then (DD (p (σ i) (σ i))) (p (σ j) (σ j)) else 0) - 0 -/ simp [sn2]
      --> a : ¬τ = σ
      by_cases b:τ=σ*Equiv.swap i j
      --> b : τ = σ * Equiv.swap i j
      · rw [b,if_neg ne,sns _ e.symm,prod_eq_one];/-> ⊢ sn σ * -sn σ * ((DD (p (σ i) ((σ * Equiv.swap i j) i))) (p (σ j) ((σ * Equiv.swap i j) j)) * 1) = 0 - if σ * Equiv.swap i j = σ * Equiv.swap i j then … else 0 -/ simp [sn2,ps (σ j) (σ i)]
        --> ⊢ ∀ x ∈ univ, (if x = i ∨ x = j then 1 else if σ x = (σ * Equiv.swap i j) x then 1 else 0) = 1
        intro l _;rw [Equiv.Perm.mul_apply];/-> l : Fin (n + 2);  a✝ : l ∈ univ  ⊢ (if l = i ∨ l = j then 1 else if σ l = σ ((Equiv.swap i j) l) then 1 else 0) = 1 -/ by_cases u:l=i <;> by_cases v:l=j <;> simp [u,v,Equiv.swap_apply_def]
      --> b : ¬τ = σ * Equiv.swap i j
      have:=mt (two σ τ i j) (not_or.2 ⟨a,b⟩);push Not at this
      --> this : ∃ l, l ≠ i ∧ l ≠ j ∧ σ l ≠ τ l
      obtain ⟨l,u,v,w⟩:=this
      --> l : Fin (n + 2);  u : l ≠ i;  v : l ≠ j;  w : σ l ≠ τ l
      rw [prod_eq_zero (mem_univ l) (by simp [u,v,w])];/-> ⊢ sn σ * sn τ * (… * 0) = … -/ simp [a,b]
    --> ⊢ ∑ τ ∈ SG (n + 2), ((if τ = σ then (DD (p (σ i) (σ i))) (p (σ j) (σ j)) else 0) - if τ = σ * Equiv.swap i j then (DD (p (σ i) (σ j))) (p (σ i) (σ j)) else 0) = W (σ i) (σ j)
    · simp only [sum_sub_distrib,sum_ite_eq',hs,SGs hs,W,SGm.1 hs,if_true]
  refine (HI.sum univ fun i _=>HI.sum (Iio i) fun j h=>H i j (mem_Iio.1 h).ne).c (fun x=>by simp only [sum_mul]) ?_
  --> ⊢ ∑ i, ∑ i_1 < i, ∑ σ ∈ SG (n + 2), W (σ i) (σ i_1) = ↑(#(SG (n + 2))) * …
  simp only [sum_comm (t:=SG (n+2))];rw [←nsmul_eq_mul,←sum_const];sc σ hs
  --> σ : Equiv.Perm (Fin (n + 2));  hs : σ ∈ SG (n + 2)  ⊢ ∑ x, ∑ x_1 < x, W (σ x) (σ x_1) = … / 2
  have:=half (fun i j=>W (σ i) (σ j)) fun i j=>by simp only [W];rw [Dc,ps (σ j) (σ i)];/-> i j : Fin (n + 2)  ⊢ ((DD (p (σ j) (σ j))) (p (σ i) (σ i)) - if ↑(σ i) < 74 ↔ ↑(σ j) < 74 then (DD (p (σ i) (σ j))) (p (σ i) (σ j)) else 0) = (DD (p (σ j) (σ j))) (p (σ i) (σ i)) - if ↑(σ j) < 74 ↔ ↑(σ i) < 74 then (DD (p (σ i) (σ j))) (p (σ i) (σ j)) else 0 -/ simp only [Iff.comm]
  --> this : ∑ i, ∑ j, W (σ i) (σ j) = 2 * ∑ i, ∑ j < i, W (σ i) (σ j) + ∑ i, W (σ i) (σ i)
  rw [Equiv.sum_comp σ fun a=>∑j,W a (σ j)] at this
  --> this : ∑ i, ∑ j, W i (σ j) = 2 * ∑ i, ∑ j < i, W (σ i) (σ j) + ∑ i, W (σ i) (σ i)
  simp only [fun a=>Equiv.sum_comp σ (W a),show ∀a,W a a=0 by simp [W],sum_const_zero] at this
  --> this : ∑ x, ∑ i, W x i = 2 * ∑ i, ∑ j < i, W (σ i) (σ j) + 0
  change _=(∑a,∑b,W a b)/2;/-> ⊢ ∑ x, ∑ x_1 < x, W (σ x) (σ x_1) = (∑ a, ∑ b, W a b) / 2 -/ linarith
abbrev Mo:=molecule 148 74 nuclei
lemma pDc {n} {f:Cf n→ℝ} (h:ContDiff ℝ (⊤:ℕ∞) f) (i k):Continuous (pD f i k):=(h.continuous_fderiv (by simp)).clm_apply continuous_const
lemma bump (n):∃c:Cf n→ℝ,ContDiff ℝ (⊤:ℕ∞) c∧HasCompactSupport c∧c 0=1∧∀x (σ:Equiv.Perm (Fin n)),c (x∘σ)=c x := …  -- left out, as it's much like another proof
def CI {n} (F:ℝ→Cf n→ℝ):Prop:=∃v:ℝ→ℝ,Continuous v∧∀t,HI volume (F t) (v t)
lemma CI.add {n} {F G:ℝ→Cf n→ℝ}:CI F→CI G→CI fun t x=>F t x+G t x:=fun ⟨v,a,b⟩ ⟨w,c,d⟩=>⟨_,a.add c,fun t=>(b t).add (d t)⟩
lemma CI.sum {n m} {F:Fin m→ℝ→Cf n→ℝ} (h:∀i,CI (F i)):CI fun t x=>∑i,F i t x:=by
  choose v a b using h;/-> v : Fin m → ℝ → ℝ;  a : ∀ (i : Fin m), Continuous (v i);  b : ∀ (i : Fin m) (t : ℝ), HI volume (F i t) (v i t) -/ exact ⟨_,continuous_finset_sum univ fun i _=>a i,fun t=>HI.sum _ fun i _=>b i t⟩
lemma CIm {n} {c d f:Cf n→ℝ} (a:Continuous c) (b:Continuous d) (s:HasCompactSupport c) (h:Integrable f) (m:ℕ):CI fun t x=>t^m*(c (t•x)*d (t•x)*f x):=by
  obtain ⟨B,k⟩:=(a.mul b).bounded_above_of_compact_support s.mul_right
  --> B : ℝ;  k : ∀ (x : Cf n), ‖(c * d) x‖ ≤ B
  have i (t:ℝ):Integrable fun x=>c (t•x)*d (t•x)*f x:=h.bdd_mul (Continuous.aestronglyMeasurable (by fun_prop)) (.of_forall fun x=>k (t•x))
  refine ⟨_,(continuous_pow m).mul ?_,fun t=>(HI.of (i t)).mul (t^m)⟩
  --> ⊢ Continuous fun t => ∫ (x : Cf n), c (t • x) * d (t • x) * f x
  exact continuous_of_dominated (fun t=>(i t).1) (fun t=>.of_forall fun x=>by rw [norm_mul];exact mul_le_mul_of_nonneg_right (k _) (norm_nonneg _)) (h.norm.const_mul B) (.of_forall fun x=>by fun_prop)
lemma cut {n} (S:Particles n) (al:S.Allowed=Pauli 74) (ke:∀f x,kinetic S.mass f x=∑i,∑k,pD f i k x^2/2) {f:Cf n→ℝ} (h:ContDiff ℝ (⊤:ℕ∞) f) (p:Pauli 74 f) {N T V E:ℝ} (hN:HI volume (fun x=>f x^2) N) (hT:HI volume (fun x=>∑i,∑k,pD f i k x^2/2) T) (hV:HI volume (fun x=>S.potential x*f x^2) V) (N0:0<N) (lt:T+V<N*E):∃g,S.IsState g∧S.energy g<E:=by
  obtain ⟨c,cs,cc,c0,cp⟩:=bump n
  --> c : Cf n → ℝ;  cs : ContDiff ℝ (↑⊤) c;  cc : HasCompactSupport c;  c0 : c 0 = 1
  --> cp : ∀ (x : Fin n → Space) (σ : Equiv.Perm (Fin n)), c (x ∘ ⇑σ) = c x
  have C:=cs.continuous
  --> C : Continuous c
  let g (t:ℝ) (x:Cf n):=c (t•x)*f x
  have gs t:ContDiff ℝ (⊤:ℕ∞) (g t):=by fun_prop
  have gd t i k x:pD (g t) i k x=c (t•x)*pD f i k x+t*pD c i k (t•x)*f x:=by
    have:HasFDerivAt (g t) _ x:=((cs.differentiable (by simp) _).hasFDerivAt.comp x ((hasFDerivAt_id (𝕜:=ℝ) x).const_smul t)).mul (h.differentiable (by simp) x).hasFDerivAt
    --> this : HasFDerivAt (g t) ((c ∘ (t • id)) x • fderiv ℝ f x + f x • fderiv ℝ c ((t • id) x) ∘SL (t • ContinuousLinearMap.id ℝ (Cf n))) x
    rw [pD,this.fderiv];simp [pD];/-> ⊢ f x * (t * (fderiv ℝ c (t • x)) (Pi.single i (EuclideanSpace.single k 1))) = t * (fderiv ℝ c (t • x)) (Pi.single i (EuclideanSpace.single k 1)) * f x -/ ring
  have K i k:CI fun t x=>pD (g t) i k x^2/2:=by
    have dc:=pDc h i k
    --> dc : Continuous (pD f i k)
    have a:Integrable fun x=>pD f i k x^2/2:=hT.i.mono' (Continuous.aestronglyMeasurable (by fun_prop)) (.of_forall fun x=>by
      --> x : Cf n  ⊢ ‖pD f i k x ^ 2 / 2‖ ≤ ∑ i, ∑ k, pD f i k x ^ 2 / 2
      rw [norm_of_nonneg (by positivity),←Fintype.sum_prod_type']
      --> ⊢ pD f i k x ^ 2 / 2 ≤ ∑ x_1, pD f x_1.1 x_1.2 x ^ 2 / 2
      exact single_le_sum (f:=fun p:Fin n×Fin 3=>pD f p.1 p.2 x^2/2) (fun _ _=>by positivity) (mem_univ (i,k)))
    have b:Integrable fun x=>pD f i k x*f x:=(a.add hN.i).mono' (dc.mul h.continuous).aestronglyMeasurable (.of_forall fun x=>by
      --> x : Cf n  ⊢ ‖pD f i k x * f x‖ ≤ ((fun x => pD f i k x ^ 2 / 2) + fun x => f x ^ 2) x
      rw [norm_eq_abs,abs_le,Pi.add_apply];/-> ⊢ -(pD f i k x ^ 2 / 2 + f x ^ 2) ≤ pD f i k x * f x ∧ pD f i k x * f x ≤ pD f i k x ^ 2 / 2 + f x ^ 2 -/ constructor <;> nlinarith [sq_nonneg (pD f i k x+f x),sq_nonneg (pD f i k x-f x),sq_nonneg (f x)])
    convert ((CIm C C cc a 0).add (CIm C (pDc cs i k) cc b 1)).add (CIm (pDc cs i k) (pDc cs i k) (cc.fderiv_apply ℝ _) (hN.i.div_const 2) 2) using 3
    --> x✝ : Cf n
    --> ⊢ pD (g x✝¹) i k x✝ ^ 2 / 2 = x✝¹ ^ 0 * (c (x✝¹ • x✝) * c (x✝¹ • x✝) * (pD f i k x✝ ^ 2 / 2)) + x✝¹ ^ 1 * (c (x✝¹ • x✝) * pD c i k (x✝¹ • x✝) * (pD f i k x✝ * f x✝)) + x✝¹ ^ 2 * (pD c i k (x✝¹ • x✝) * pD c i k (x✝¹ • x✝) * (f x✝ ^ 2 / 2))
    rw [gd];/-> ⊢ (c (x✝¹ • x✝) * pD f i k x✝ + x✝¹ * pD c i k (x✝¹ • x✝) * f x✝) ^ 2 / 2 = … -/ ring
  obtain ⟨e,ec,he⟩:CI fun t x=>(∑i,∑k,pD (g t) i k x^2/2)+S.potential x*g t x^2:=(CI.sum fun i=>CI.sum (K i)).add (by convert CIm C C cc hV.i 0 using 3;simp only [g];/-> x✝ : Cf n  ⊢ S.potential x✝ * (c (x✝¹ • x✝) * f x✝) ^ 2 = x✝¹ ^ 0 * (c (x✝¹ • x✝) * c (x✝¹ • x✝) * (S.potential x✝ * f x✝ ^ 2)) -/ ring)
  obtain ⟨m,mc,hm⟩:CI fun t x=>g t x^2:=by convert CIm C C cc hN.i 0 using 3;simp only [g];/-> x✝ : Cf n  ⊢ (c (x✝¹ • x✝) * f x✝) ^ 2 = x✝¹ ^ 0 * (c (x✝¹ • x✝) * c (x✝¹ • x✝) * f x✝ ^ 2) -/ ring
  have g0:g 0=f:=by simp [g,c0]
  have m0:m 0=N:=by rw [←(hm 0).e];beta_reduce;/-> ⊢ ∫ (x : Cf n), g 0 x ^ 2 = N -/ rw [g0,hN.e]
  have e0:e 0=T+V:=by rw [←(he 0).e];beta_reduce;/-> ⊢ ∫ (x : Cf n), ∑ i, ∑ k, pD (g 0) i k x ^ 2 / 2 + S.potential x * g 0 x ^ 2 = T + V -/ rw [g0,(hT.add hV).e]
  have ev:∀ᶠ t in nhds (0:ℝ),0< m t∧e t< m t*E:=((isOpen_lt continuous_const mc).inter (isOpen_lt ec (mc.mul continuous_const))).mem_nhds (by simp [m0,e0,N0,lt])
  obtain ⟨t,t0,a,b⟩:=ev.exists_gt
  --> t : ℝ;  t0 : 0 < t;  a : 0 < m t;  b : e t < m t * E
  have q:(√(m t))⁻¹^2=(m t)⁻¹:=by simp [a.le]
  refine ⟨fun x=>(√(m t))⁻¹*g t x,⟨contDiff_const.mul (gs t),((cc.comp_smul t0.ne').mul_right (f':=f)).mul_left,?_,?_⟩,?_⟩
  --> ⊢ S.Allowed fun x => (√(m t))⁻¹ * g t x
  · rw [al];intro i j u v x;simp only [g,p i j u v x];rw [show t•(x∘Equiv.swap i j)=(t•x)∘Equiv.swap i j from rfl,cp];/-> i j : Fin n;  u : i ≠ j;  v : ↑i < 74 ↔ ↑j < 74;  x : Fin n → Space  ⊢ (√(m t))⁻¹ * (c (t • x) * -f x) = -((√(m t))⁻¹ * (c (t • x) * f x)) -/ ring
  --> ⊢ ∫ (x : Fin n → Space), (fun x => (√(m t))⁻¹ * g t x) x ^ 2 = 1
  · simp only [mul_pow,q,integral_const_mul,(hm t).e];/-> ⊢ (m t)⁻¹ * m t = 1 -/ field_simp
  --> ⊢ (S.energy fun x => (√(m t))⁻¹ * g t x) < E
  · refine lt_of_eq_of_lt (((he t).mul (m t)⁻¹).c (fun x=>?_) rfl).e ((inv_mul_lt_iff₀ a).2 b)
    --> x : Cf n
    --> ⊢ (m t)⁻¹ * (fun t x => ∑ i, ∑ k, pD (g t) i k x ^ 2 / 2 + S.potential x * g t x ^ 2) t x = kinetic S.mass (fun x => (√(m t))⁻¹ * g t x) x + S.potential x * (fun x => (√(m t))⁻¹ * g t x) x ^ 2
    simp only [ke,pD,fderiv_const_mul ((gs t).differentiable (by simp) x),ContinuousLinearMap.smul_apply,smul_eq_mul,mul_pow,q,mul_div_assoc,←mul_sum];/-> ⊢ (m t)⁻¹ * (∑ i, ∑ k, (fderiv ℝ (g t) x) (Pi.single i (EuclideanSpace.single k 1)) ^ 2 / 2 + S.potential x * g t x ^ 2) = (m t)⁻¹ * ∑ i, ∑ i_1, (fderiv ℝ (g t) x) (Pi.single i (EuclideanSpace.single i_1 1)) ^ 2 / 2 + S.potential x * ((m t)⁻¹ * g t x ^ 2) -/ ring
attribute [irreducible] SG Sl
lemma tri (n) (f:ℕ→ℕ→ℝ) (h:∀i j,f i j=f j i):∑i∈range n,∑j∈range (i+1),wt i j*f i j=∑i∈range n,∑j∈range n,f i j:=by
  induction n with
  | zero=>simp
  | succ n k=>
    rw [sum_range_succ,k];simp only [sum_range_succ,sum_add_distrib,h _ n]
    rw [sum_congr rfl fun j hj=>show wt n j*f n j=2*f n j by simp [wt,(mem_range.1 hj).ne'],←mul_sum];simp [wt];ring
lemma triV (n) (f:ℕ→ℕ→GS) (h:∀i j,f i j=f j i):∑i∈range n,∑j∈range (i+1),wt i j•f i j=∑i∈range n,∑j∈range n,f i j:=by
  ext x;/-> x : Space  ⊢ ↑(∑ i ∈ range n, ∑ j ∈ range (i + 1), wt i j • f i j) x = ↑(∑ i ∈ range n, ∑ j ∈ range n, f i j) x -/ simpa using tri n (fun i j=>(f i j).1 x) fun i j=>by rw [h]
lemma offs (l:ℕ→ℕ) (f:ℕ→GS) (n):∑i∈range (∑a∈range n,l a),f i=∑a∈range n,∑i∈range (l a),f (∑b∈range a,l b+i):=by
  induction n with
  --> ⊢ ∑ i ∈ range (∑ a ∈ range 0, l a), f i = ∑ a ∈ range 0, ∑ i ∈ range (l a), f (∑ b ∈ range a, l b + i)
  | zero=>simp
  --> k : ∑ i ∈ range (∑ a ∈ range n, l a), f i = ∑ a ∈ range n, ∑ i ∈ range (l a), f (∑ b ∈ range a, l b + i)
  --> ⊢ ∑ i ∈ range (∑ a ∈ range (n + 1), l a), f i = ∑ a ∈ range (n + 1), …
  | succ n k=>simp only [sum_range_succ,sum_range_add f,k]
lemma offl (l:ℕ→ℕ) {n a i} (h:a< n) (k:i< l a):∑b∈range a,l b+i<∑b∈range n,l b:=by
  have:=sum_le_sum_of_subset (f:=l) (range_mono (Nat.succ_le_of_lt h));rw [sum_range_succ] at this;/-> this : ∑ x ∈ range a, l x + l a ≤ ∑ x ∈ range n, l x -/ omega
lemma sw3 {M} [AddCommMonoid M] (s t u:Finset ℕ) (f:ℕ→ℕ→ℕ→M):∑i∈s,∑a∈t,∑b∈u,f i a b=∑a∈t,∑b∈u,∑i∈s,f i a b:=by rw [sum_comm];sc a h;/-> a : ℕ;  h : a ∈ t  ⊢ ∑ x ∈ s, ∑ b ∈ u, f x a b = ∑ b ∈ u, ∑ i ∈ s, f i a b -/ rw [sum_comm]
lemma sw4 (s t:Finset ℕ) (f:ℕ→ℕ→ℕ→ℕ→ℝ):∑i∈s,∑j∈s,∑a∈t,∑b∈t,f i j a b=∑a∈t,∑b∈t,∑i∈s,∑j∈s,f i j a b:=by rw [←sw3 s t t];sc i h;rw [sw3]
lemma Dl {ι} (s:Finset ι) (f:ι→GS) (g):DD (∑i∈s,f i) g=∑i∈s,DD (f i) g:=by simp
lemma Dr {ι} (s:Finset ι) (f:ι→GS) (g):DD g (∑i∈s,f i)=∑i∈s,DD g (f i):=by simp
lemma Dm (a b:ℝ) (f g):DD (a•f) (b•g)=a*b*DD f g:=by simp;/-> ⊢ b * (a * (DD f) g) = a * b * (DD f) g -/ ring
def gv (f:ℕ→ℝ):GS:=gg (f 3) (v3 f)
lemma Dv {f g:ℕ→ℝ} (a:0< f 3) (b:0< g 3):DD (gv f) (gv g)=ph (f 3+g 3) (n2 (f 0-g 0) (f 1-g 1) (f 2-g 2)):=by rw [gv,gv,Dg a b,v3n]
def bf (a:ℕ):=ga (pr a 3) (v3 (pr a))
def orb (i:ℕ) (x:Space):=∑a∈range 645,CC i a*bf a x
def pa (i j:ℕ):GS:=∑a∈range 645,∑b∈range 645,(CC i a*CC j b*ov a b)•gv (pp a b)
lemma ove (a b):ov a b=ga (pr a 3+pr b 3) (v3 (pr a)) (v3 (pr b)):=by rw [ga,v3n];/-> ⊢ ov a b = rexp (-n2 (pr a 0 - pr b 0) (pr a 1 - pr b 1) (pr a 2 - pr b 2) / (pr a 3 + pr b 3)) / √(π * (pr a 3 + pr b 3)) ^ 3 -/ rfl
lemma ovc (a b):ov a b=ov b a:=by rw [ove,ove,gac,add_comm]
lemma ppc (a b):pp a b=pp b a:=by ext k;/-> k : ℕ  ⊢ pp a b k = pp b a k -/ simp only [pp,add_comm,mul_comm]
lemma pac (i j):pa i j=pa j i:=by unfold pa;rw [sum_comm];sc a h;sc b k;/-> a : ℕ;  h : a ∈ range 645;  b : ℕ;  k : b ∈ range 645  ⊢ (CC i b * CC j a * ov b a) • gv (pp b a) = (CC j a * CC i b * ov a b) • gv (pp a b) -/ rw [ovc,ppc,mul_comm (CC _ _)]
lemma Gre (i j):Gr i j=∑a∈range 645,∑b∈range 645,C0 i a*C0 j b*ov a b:=by simp only [Gr,SC,mul_sum,mul_assoc]
lemma Grc (i j):Gr i j=Gr j i:=by rw [Gre,Gre,sum_comm];sc a h;sc b k;rw [ovc];/-> a : ℕ;  h : a ∈ range 645;  b : ℕ;  k : b ∈ range 645  ⊢ C0 i b * C0 j a * ov a b = C0 j a * C0 i b * ov a b -/ ring
lemma orth (p:∀i<74,0<NN i) {i j} (hi:i<74) (hj:j<74):∑a∈range 645,∑b∈range 645,CC i a*CC j b*ov a b=if i=j then 1 else 0:=by
  let E (j i):=∑b∈range 74,QQ j b*Gr b i
  let B (j i):=∑a∈range 74,E j a*QQ i a
  have c i j:B i j=B j i:=by simp only [B,E,sum_mul];rw [sum_comm];sc a h;sc b k;rw [Grc];/-> a : ℕ;  h : a ∈ range 74;  b : ℕ;  k : b ∈ range 74  ⊢ QQ i a * Gr b a * QQ j b = QQ j b * Gr b a * QQ i a -/ ring
  have r k i (h:i<74):B k i=E k i-∑j∈range i,E j i/E j j*B k j:=by
    have q a:QQ i a=(if i=a then 1 else 0)-∑j∈range i,E j i/E j j*QQ j a:=by rw [QQ]
    simp only [B,q,mul_sub,sum_sub_distrib,mul_sum];congr 1
    --> ⊢ (∑ x ∈ range 74, E k x * if i = x then 1 else 0) = E k i
    · simp [h]
    --> ⊢ ∑ x ∈ range 74, ∑ i_1 ∈ range i, E k x * (E i_1 i / E i_1 i_1 * QQ i_1 x) = ∑ x ∈ range i, ∑ i_1 ∈ range 74, E x i / E x x * (E k i_1 * QQ x i_1)
    · rw [sum_comm];sc a h;sc b k;/-> a : ℕ;  h : a ∈ range i;  b : ℕ;  k : b ∈ range 74  ⊢ E k✝ b * (E a i / E a a * QQ a b) = E a i / E a a * (E k✝ b * QQ a b) -/ ring
  have H i:i<74→(∀j< i,B j i=0)∧B i i=E i i:=by
    induction i using Nat.strong_induction_on with | _ i ih=>
    --> ih : ∀ m < i, m < 74 → (∀ j < m, B j m = 0) ∧ B m m = E m m
    intro h
    --> h : i < 74
    have z j (l:j< i):B j i=0:=by
      rw [r _ _ h,sum_eq_single_of_mem j (mem_range.2 l),(ih j l (by omega)).2,div_mul_cancel₀ _ (show E j j≠0 from (p j (by omega)).ne'),sub_self]
      --> ⊢ ∀ b ∈ range i, b ≠ j → E b i / E b b * B j b = 0
      intro k a b;rw [mem_range] at a;rcases lt_or_gt_of_ne b with b|b
      --> k : ℕ;  a : k < i;  b✝ : k ≠ j;  b : k < j  ⊢ E k i / E k k * B j k = 0
      · rw [c,(ih j l (by omega)).1 k b,mul_zero]
      --> k : ℕ;  a : k < i;  b✝ : k ≠ j;  b : j < k  ⊢ E k i / E k k * B j k = 0
      · rw [(ih k a (by omega)).1 j b,mul_zero]
    refine ⟨z,?_⟩;/-> ⊢ B i i = E i i -/ rw [r _ _ h,sum_eq_zero (s:=range i) fun j l=>by rw [c,z j (mem_range.1 l),mul_zero],sub_zero]
  trans B i j/(√(NN i)*√(NN j))
  --> ⊢ ∑ a ∈ range 645, ∑ b ∈ range 645, CC i a * CC j b * ov a b = B i j / (√(NN i) * √(NN j))
  · simp only [CC,B,E,Gre,sum_div,mul_sum,sum_mul];rw [sw4];sc a h;sc b h;sc c h;sc d h;/-> a : ℕ;  h✝² : a ∈ range 74;  b : ℕ;  h✝¹ : b ∈ range 74;  c : ℕ;  h✝ : c ∈ range 645;  d : ℕ;  h : d ∈ range 645  ⊢ QQ i b * C0 b c / √(NN i) * (QQ j a * C0 a d / √(NN j)) * ov c d = QQ i b * (C0 b c * C0 a d * ov c d) * QQ j a / (√(NN i) * √(NN j)) -/ ring
  --> ⊢ B i j / (√(NN i) * √(NN j)) = if i = j then 1 else 0
  rcases lt_trichotomy i j with h|rfl|h
  --> h : i < j
  · simp [(H j hj).1 i h,h.ne]
  --> hj : i < 74  ⊢ B i i / (√(NN i) * √(NN i)) = if i = i then 1 else 0
  · rw [(H i hi).2,mul_self_sqrt (p i hi).le,if_pos rfl];/-> ⊢ E i i / NN i = 1 -/ exact div_self (p i hi).ne'
  --> h : j < i
  · rw [c];/-> ⊢ B j i / (√(NN i) * √(NN j)) = if i = j then 1 else 0 -/ simp [(H i hi).1 j h,h.ne']
def rho:GS:=∑a∈range 645,∑b∈range 645,PP a b•gv (pp a b)
def sig (o n:ℕ):GS:=∑i∈range n,sg (o+i) 4•gv (sg (o+i))
lemma dsse (o n) (h:∀i< n,0< sg (o+i) 3):dss o n=DD (sig o n) (sig o n):=by
  rw [sig,Dl];simp only [Dr];rw [←tri _ _ fun _ _=>Dc _ _,dss];sc i a;sc j b
  --> i : ℕ;  a : i ∈ range n;  j : ℕ;  b : j ∈ range (i + 1)
  --> ⊢ wt i j * (sg (o + i) 4 * sg (o + j) 4 * ph (sg (o + i) 3 + sg (o + j) 3) (n2 (sg (o + i) 0 - sg (o + j) 0) (sg (o + i) 1 - sg (o + j) 1) (sg (o + i) 2 - sg (o + j) 2))) = wt i j * (DD (sg (o + i) 4 • gv (sg (o + i)))) (sg (o + j) 4 • gv (sg (o + j)))
  rw [mem_range] at a b;/-> a : i < n;  b : j < i + 1 -/ rw [Dm,Dv (h i a) (h j (by omega))]
def tau (c:ℕ→ℝ):GS:=∑k∈range 821,c k•gv (ax k)
lemma PPs (t:ℕ→ℕ→ℝ):∑i∈range 74,∑a∈range 645,∑b∈range 645,CC i a*CC i b*(ov a b*t a b)=∑a∈range 645,∑b∈range 645,PP a b*t a b:=by
  rw [sw3];/-> ⊢ ∑ a ∈ range 645, ∑ b ∈ range 645, ∑ i ∈ range 74, CC i a * CC i b * (ov a b * t a b) = … -/ simp only [PP,sum_mul,mul_assoc]
lemma spin (f:ℕ→ℝ):∑a:Fin 148,f a=∑a∈range 74,(f a+f (74+a)):=by rw [←sum_range,sum_add_distrib];/-> ⊢ ∑ i ∈ range 148, f i = ∑ x ∈ range 74, f x + ∑ x ∈ range 74, f (74 + x) -/ exact sum_range_add f 74 74
lemma spin2 (f:ℕ→ℝ):∑a:Fin 148,f (a.val%74)=2*∑a∈range 74,f a:=by
  rw [spin fun a=>f (a%74),mul_sum];sc a h;/-> a : ℕ;  h : a ∈ range 74  ⊢ f (a % 74) + f ((74 + a) % 74) = 2 * f a -/ simp [Nat.mod_eq_of_lt (mem_range.1 h),two_mul]
section
variable (p:∀a<645,0< pr a 3)
include p
lemma ppp {a b} (h:a<645) (k:b<645):0< pp a b 3:=by have:=p a h;have:=p b k;rw [pp,if_pos rfl];/-> this✝ : 0 < pr a 3;  this : 0 < pr b 3  ⊢ 0 < pr a 3 * pr b 3 / (pr a 3 + pr b 3) -/ positivity
lemma bfm {a b} (h:a∈range 645) (k:b∈range 645) (x):bf a x*bf b x=ov a b*ga (pp a b 3) (v3 (pp a b)) x:=by
  rw [bf,bf,gam (p a (mem_range.1 h)) (p b (mem_range.1 k)),ove];congr 2;ext i;/-> i : Fin 3  ⊢ (mid (pr a 3) (pr b 3) (v3 (pr a)) (v3 (pr b))).ofLp i = (v3 (pp a b)).ofLp i -/ fin_cases i <;> simp [mid,v3,pp] <;> ring
lemma blke (u n q m o l w) (a:∀i< n,u+i<645) (b:∀i< m,q+i<645) (h:∀i< l,0< sg (o+i) 3):√(blk u n q m o l w)=Dn (w•(∑a∈range n,∑b∈range m,PP (u+a) (q+b)•gv (pp (u+a) (q+b)))-sig o l):=by
  rw [Dn,Ds,blk,dsse o l h,Dm];congr 3
  · congr 1;rw [Dl];simp only [Dr (range n)];rw [←tri _ _ fun _ _=>Dc _ _];sc i hi;sc j hj;congr 1;rw [Dl];sc c hc;rw [Dr];sc d hd
    --> i : ℕ;  hi : i ∈ range n;  j : ℕ;  hj : j ∈ range (i + 1);  c : ℕ;  hc : c ∈ range m;  d : ℕ
    --> hd : d ∈ range m
    --> ⊢ PP (u + i) (q + c) * PP (u + j) (q + d) * ph (pp (u + i) (q + c) 3 + pp (u + j) (q + d) 3) (n2 (pp (u + i) (q + c) 0 - pp (u + j) (q + d) 0) (pp (u + i) (q + c) 1 - pp (u + j) (q + d) 1) (pp (u + i) (q + c) 2 - pp (u + j) (q + d) 2)) = (DD (PP (u + i) (q + c) • gv (pp (u + i) (q + c)))) (PP (u + j) (q + d) • gv (pp (u + j) (q + d)))
    rw [mem_range] at hi hj hc hd;/-> hi : i < n;  hj : j < i + 1;  hc : c < m;  hd : d < m -/ rw [Dm,Dv (ppp p (a i hi) (b c hc)) (ppp p (a j (by omega)) (b d hd))]
  --> ⊢ 2 * w * ∑ a ∈ range n, ∑ b ∈ range m, ∑ k ∈ range l, PP (u + a) (q + b) * sg (o + k) 4 * ph (pp (u + a) (q + b) 3 + sg (o + k) 3) (n2 (pp (u + a) (q + b) 0 - sg (o + k) 0) (pp (u + a) (q + b) 1 - sg (o + k) 1) (pp (u + a) (q + b) 2 - sg (o + k) 2)) = 2 * (DD (w • …)) (sig o l)
  · rw [mul_assoc,map_smul,LinearMap.smul_apply,smul_eq_mul,Dl];congr 2;sc i hi;rw [Dl];sc c hc;rw [sig,Dr];sc d hd
    --> i : ℕ;  hi : i ∈ range n;  c : ℕ;  hc : c ∈ range m;  d : ℕ;  hd : d ∈ range l
    --> ⊢ PP (u + i) (q + c) * sg (o + d) 4 * ph (pp (u + i) (q + c) 3 + sg (o + d) 3) (n2 (pp (u + i) (q + c) 0 - sg (o + d) 0) (pp (u + i) (q + c) 1 - sg (o + d) 1) (pp (u + i) (q + c) 2 - sg (o + d) 2)) = (DD (PP (u + i) (q + c) • gv (pp (u + i) (q + c)))) (sg (o + d) 4 • gv (sg (o + d)))
    rw [mem_range] at hi hc hd;/-> hi : i < n;  hc : c < m;  hd : d < l -/ rw [Dm,Dv (ppp p (a i hi) (b c hc)) (h d hd)]
lemma twob (pA:∀a<821,0< ax a 3) (pS:∀a< os 1296,0< sg a 3) (ho:«on» 36=645) (hl:∀a<36,∀b<36,b< a+1∨ls (a*36+b)=0):
    ∑i∈range 74,∑j∈range 74,(2*DD (pa i i) (pa j j)-DD (pa i j) (pa i j))≤2*((r1+r2)^2-tt)+kk-2*∑k∈range 821,xk k:=by
  have rh:rho=∑i∈range 74,pa i i:=by unfold pa;rw [sw3];/-> ⊢ rho = ∑ a ∈ range 645, ∑ b ∈ range 645, ∑ i ∈ range 74, (CC i a * CC i b * ov a b) • gv (pp a b) -/ simp only [rho,PP,sum_mul,sum_smul]
  have ta c:DD (tau c) (tau c)=∑a∈range 821,∑b∈range 821,c a*c b*MM a b:=by
    rw [tau,Dl];sc a h;rw [Dr];sc b k;/-> a : ℕ;  h : a ∈ range 821;  b : ℕ;  k : b ∈ range 821  ⊢ (DD (c a • gv (ax a))) (c b • gv (ax b)) = c a * c b * MM a b -/ rw [Dm,Dv (pA a (mem_range.1 h)) (pA b (mem_range.1 k)),MM]
  have te:DD (tau tJ) (tau tJ)=tt:=ta _
  have R2:Dn (sig 0 (os 1296)-tau tJ)=r2:=by
    have:DD (sig 0 (os 1296)) (tau tJ)=∑a∈range (os 1296),∑b∈range 821,sg a 4*tJ b*ph (sg a 3+ax b 3) (n2 (sg a 0-ax b 0) (sg a 1-ax b 1) (sg a 2-ax b 2)):=by
      rw [sig,Dl];sc a h;rw [tau,Dr];sc b k;/-> a : ℕ;  h : a ∈ range (os 1296);  b : ℕ;  k : b ∈ range 821  ⊢ (DD (sg (0 + a) 4 • gv (sg (0 + a)))) (tJ b • gv (ax b)) = … -/ rw [zero_add,Dm,Dv (pS a (mem_range.1 h)) (pA b (mem_range.1 k))]
    rw [Dn,Ds,te,←dsse _ _ (by simpa only [zero_add] using pS),this,r2]
  have su (s:Finset ℕ) (f:ℕ→GS):Dn (∑i∈s,f i)≤∑i∈s,Dn (f i):=le_sum_of_subadditive Dn (by simp [Dn]) Dt s f
  have R1:Dn (rho-sig 0 (os 1296))≤ r1:=by
    have a:rho=∑a∈range 36,∑b∈range (a+1),wt a b•∑i∈range (ln a),∑j∈range (ln b),PP («on» a+i) («on» b+j)•gv (pp («on» a+i) («on» b+j)):=by
      rw [triV,rho,←ho]
      --> ⊢ ∑ a ∈ range (on 36), ∑ b ∈ range (on 36), PP a b • gv (pp a b) = ∑ i ∈ range 36, ∑ j ∈ range 36, ∑ i_1 ∈ range (ln i), ∑ j_1 ∈ range (ln j), PP (on i + i_1) (on j + j_1) • gv (pp (on i + i_1) (on j + j_1))
      · simp only [«on»,offs];sc a h;/-> a : ℕ;  h : a ∈ range 36  ⊢ ∑ i ∈ range (ln a), ∑ a_1 ∈ range 36, ∑ i_1 ∈ range (ln a_1), PP (∑ b ∈ range a, ln b + i) (∑ b ∈ range a_1, ln b + i_1) • gv (pp (∑ b ∈ range a, ln b + i) (∑ b ∈ range a_1, ln b + i_1)) = ∑ j ∈ range 36, ∑ i ∈ range (ln a), ∑ j_1 ∈ range (ln j), PP (∑ b ∈ range a, ln b + i) (∑ b ∈ range j, ln b + j_1) • gv (pp (∑ b ∈ range a, ln b + i) (∑ b ∈ range j, ln b + j_1)) -/ rw [sum_comm]
      --> ⊢ ∀ (i j : ℕ), ∑ i_1 ∈ range (ln i), ∑ j_1 ∈ range (ln j), PP (on i + i_1) (on j + j_1) • gv (pp (on i + i_1) (on j + j_1)) = ∑ i_1 ∈ range (ln j), ∑ j_1 ∈ range (ln i), PP (on j + i_1) (on i + j_1) • gv (pp (on j + i_1) (on i + j_1))
      · intro a b;rw [sum_comm];sc i h;sc j h;rw [ppc,PP,PP,ovc];/-> a b i : ℕ;  h✝ : i ∈ range (ln b);  j : ℕ;  h : j ∈ range (ln a)  ⊢ ((∑ i_1 ∈ range 74, CC i_1 (on a + j) * CC i_1 (on b + i)) * ov (on b + i) (on a + j)) • gv (pp (on b + i) (on a + j)) = ((∑ i_1 ∈ range 74, CC i_1 (on b + i) * CC i_1 (on a + j)) * ov (on b + i) (on a + j)) • gv (pp (on b + i) (on a + j)) -/ simp only [mul_comm]
    have m (f:ℕ→GS):∑i∈range 1296,f i=∑a∈range 36,∑b∈range 36,f (a*36+b):=by simpa using offs (fun _=>36) f 36
    have b:sig 0 (os 1296)=∑a∈range 36,∑b∈range (a+1),sig (os (a*36+b)) (ls (a*36+b)):=by
      simp only [sig,os,offs,zero_add];rw [m];sc a h;rw [mem_range] at h
      --> a : ℕ;  h : a < 36
      --> ⊢ ∑ b ∈ range 36, ∑ i ∈ range (ls (a * 36 + b)), sg (∑ b ∈ range (a * 36 + b), ls b + i) 4 • gv (sg (∑ b ∈ range (a * 36 + b), ls b + i)) = ∑ b ∈ range (a + 1), ∑ i ∈ range (ls (a * 36 + b)), sg (∑ b ∈ range (a * 36 + b), ls b + i) 4 • gv (sg (∑ b ∈ range (a * 36 + b), ls b + i))
      refine (sum_subset (range_mono h) fun b u v=>?_).symm
      --> b : ℕ;  u : b ∈ range 36;  v : b ∉ range a.succ
      --> ⊢ ∑ i ∈ range (ls (a * 36 + b)), sg (∑ b ∈ range (a * 36 + b), ls b + i) 4 • gv (sg (∑ b ∈ range (a * 36 + b), ls b + i)) = 0
      rw [(hl a h b (mem_range.1 u)).resolve_left (mt mem_range.2 v),sum_range_zero]
    rw [a,b,r1];simp only [←sum_sub_distrib]
    --> ⊢ Dn (∑ x ∈ range 36, ∑ x_1 ∈ range (x + 1), (wt x x_1 • ∑ i ∈ range (ln x), ∑ j ∈ range (ln x_1), PP (on x + i) (on x_1 + j) • gv (pp (on x + i) (on x_1 + j)) - sig (os (x * 36 + x_1)) (ls (x * 36 + x_1)))) ≤ ∑ a ∈ range 36, ∑ b ∈ range (a + 1), √(blk (on a) (ln a) (on b) (ln b) (os (a * 36 + b)) (ls (a * 36 + b)) (wt a b))
    refine (su _ _).trans (sum_le_sum fun a h=>(su _ _).trans (sum_le_sum fun b k=>?_))
    --> a : ℕ;  h : a ∈ range 36;  b : ℕ;  k : b ∈ range (a + 1)
    --> ⊢ Dn (wt a b • ∑ i ∈ range (ln a), ∑ j ∈ range (ln b), PP (on a + i) (on b + j) • gv (pp (on a + i) (on b + j)) - sig (os (a * 36 + b)) (ls (a * 36 + b))) ≤ …
    rw [mem_range] at h k
    --> h : a < 36;  k : b < a + 1
    exact (blke p _ _ _ _ _ _ _ (fun i u=>(offl ln h u).trans_eq ho) (fun i u=>(offl ln (by omega) u).trans_eq ho) (fun i u=>pS _ (by unfold os;exact offl ls (by omega) u))).ge
  have J:=Dt (rho-sig 0 (os 1296)) (sig 0 (os 1296)-tau tJ)
  --> J : Dn (rho - sig 0 (os 1296) + (sig 0 (os 1296) - tau tJ)) ≤ Dn (rho - sig 0 (os 1296)) + Dn (sig 0 (os 1296) - tau tJ)
  rw [sub_add_sub_cancel,R2] at J
  --> J : Dn (rho - tau tJ) ≤ Dn (rho - sig 0 (os 1296)) + r2
  have J:=(sqrt_le_iff.1 (J.trans (add_le_add R1 le_rfl))).2
  --> J : (DD (rho - tau tJ)) (rho - tau tJ) ≤ (r1 + r2) ^ 2
  rw [Ds,te] at J
  --> J : (DD rho) rho - 2 * (DD rho) (tau tJ) + tt ≤ (r1 + r2) ^ 2
  have ts i j:tS i j=tS j i:=by ext k;/-> k : ℕ  ⊢ tS i j k = tS j i k -/ simp only [tS,max_comm,min_comm]
  have K:kk=∑i∈range 74,∑j∈range 74,DD (tau (tS i j)) (tau (tS i j)):=by rw [←tri _ _ fun i j=>by rw [ts]];/-> ⊢ kk = ∑ i ∈ range 74, ∑ j ∈ range (i + 1), wt i j * (DD (tau (tS i j))) (tau (tS i j)) -/ simp only [kk,ta]
  have X k (hk:k∈range 821):xk k=∑i∈range 74,∑j∈range 74,(tS i j k-if i=j then 2*tJ k else 0)*DD (pa i j) (gv (ax k)):=by
    simp only [xk,pa,Dl,mul_sum,map_smul,LinearMap.smul_apply,smul_eq_mul]
    rw [sw4 (range 74) (range 645),←tri 645]
    · rw [←sw3 (M:=ℝ) (range 645) (range 74) (range 74)];sc a ha;rw [←sw3 (M:=ℝ) (range (a+1))];sc b hb;simp only [mul_sum];sc i h;sc j h
      --> a : ℕ;  ha : a ∈ range 645;  b : ℕ;  hb : b ∈ range (a + 1);  i : ℕ;  h✝ : i ∈ range 74;  j : ℕ
      --> h : j ∈ range 74
      --> ⊢ … * (CC i a * (CC j b * if b < a + 1 then wt a b * (ov a b * ph (pp a b 3 + ax k 3) (n2 (pp a b 0 - ax k 0) (pp a b 1 - ax k 1) (pp a b 2 - ax k 2))) else 0)) = wt a b * ((tS i j k - if i = j then 2 * tJ k else 0) * (CC i a * CC j b * ov a b * (DD (gv (pp a b))) (gv (ax k))))
      rw [mem_range] at ha hb hk;rw [if_pos hb,Dv (ppp p ha (by omega)) (pA k hk)];/-> hk : k < 821;  ha : a < 645;  hb : b < a + 1  ⊢ … * (CC i a * (CC j b * (wt a b * …))) = wt a b * (… * (CC i a * CC j b * ov a b * ph (pp a b 3 + ax k 3) (n2 (pp a b 0 - ax k 0) (pp a b 1 - ax k 1) (pp a b 2 - ax k 2)))) -/ ring
    --> ⊢ ∀ (i j : ℕ), ∑ i_1 ∈ range 74, ∑ j_1 ∈ range 74, (tS i_1 j_1 k - if i_1 = j_1 then 2 * tJ k else 0) * (CC i_1 i * CC j_1 j * ov i j * (DD (gv (pp i j))) (gv (ax k))) = ∑ i_1 ∈ range 74, ∑ j_1 ∈ range 74, (tS i_1 j_1 k - if i_1 = j_1 then 2 * tJ k else 0) * (CC i_1 j * CC j_1 i * ov j i * (DD (gv (pp j i))) (gv (ax k)))
    · intro a b;rw [sum_comm];sc i h;sc j h;rw [ts,ovc,ppc];simp only [eq_comm (a:=i)];/-> a b i : ℕ;  h✝ : i ∈ range 74;  j : ℕ;  h : j ∈ range 74  ⊢ (tS i j k - if j = i then 2 * tJ k else 0) * (CC j a * CC i b * ov b a * (DD (gv (pp b a))) (gv (ax k))) = (tS i j k - if j = i then 2 * tJ k else 0) * (CC i b * CC j a * ov b a * (DD (gv (pp b a))) (gv (ax k))) -/ ring
  have X:∑k∈range 821,xk k=∑i∈range 74,∑j∈range 74,DD (pa i j) (tau (tS i j))-2*DD rho (tau tJ):=by
    rw [sum_congr rfl X,sw3,rh,Dl,mul_sum,←sum_sub_distrib];sc i h
    --> i : ℕ;  h : i ∈ range 74
    --> ⊢ ∑ b ∈ range 74, ∑ i_1 ∈ range 821, (tS i b i_1 - if i = b then 2 * tJ i_1 else 0) * (DD (pa i b)) (gv (ax i_1)) = … - 2 * (DD (pa i i)) (tau tJ)
    simp [tau,sub_mul,sum_ite_irrel,mem_range.1 h,mul_sum,mul_assoc]
  have P:0≤∑i∈range 74,∑j∈range 74,DD (pa i j-tau (tS i j)) (pa i j-tau (tS i j)):=sum_nonneg fun _ _=>sum_nonneg fun _ _=>Dp _
  have Q:DD rho rho=∑i∈range 74,∑j∈range 74,DD (pa i i) (pa j j):=by rw [rh,Dl];/-> ⊢ ∑ i ∈ range 74, (DD (pa i i)) (∑ i ∈ range 74, pa i i) = … -/ simp only [Dr]
  simp only [Ds,sum_add_distrib,sum_sub_distrib,←mul_sum] at P ⊢
  --> P : 0 ≤ ∑ x ∈ range 74, ∑ x_1 ∈ range 74, (DD (pa x x_1)) (pa x x_1) - 2 * ∑ i ∈ range 74, ∑ i_1 ∈ range 74, (DD (pa i i_1)) (tau (tS i i_1)) + ∑ x ∈ range 74, ∑ x_1 ∈ range 74, (DD (tau (tS x x_1))) (tau (tS x x_1))
  --> ⊢ 2 * ∑ i ∈ range 74, ∑ i_1 ∈ range 74, (DD (pa i i)) (pa i_1 i_1) - ∑ x ∈ range 74, ∑ x_1 ∈ range 74, (DD (pa x x_1)) (pa x x_1) ≤ …
  linarith
attribute [local irreducible] CC PP ov pp e1 e2 en DD RR ZZ Finset.range in
lemma upper0 {N0:ℕ} (hN:N0=148) (MO:Particles N0) (al:MO.Allowed=Pauli 74) (kine:∀f x,kinetic MO.mass f x=∑i,∑k,pD f i k x^2/2) (pote:∀x,MO.potential x=(∑i,∑j∈Iio i,1/‖x i-x j‖)-∑i,Vn (x i)+en) (pN:∀i<74,0<NN i) {E W:ℝ} (hW:∑i∈range 74,∑j∈range 74,(2*DD (pa i i) (pa j j)-DD (pa i j) (pa i j))≤W) (hE:2*(e1-e2)+en+W<E):∃g,MO.IsState g∧MO.energy g<E:=by
  have orbE (i x):orb i x=∑a∈range 645,CC i a*bf a x:=by rw [orb]
  have VnE:=Vn.eq_1
  --> VnE : ∀ (x : Space), Vn x = ∑ a ∈ range 36, ↑(ZZ a) / ‖x - v3 (RR a)‖
  have paE:=pa.eq_1
  --> paE : ∀ (i j : ℕ), pa i j = ∑ a ∈ range 645, ∑ b ∈ range 645, (CC i a * CC j b * ov a b) • gv (pp a b)
  have e1E:=Numerics.e1.eq_1
  --> e1E : e1 = ∑ a ∈ range 645, ∑ b ∈ range 645, PP a b * (3 / (pr a 3 + pr b 3) - 2 * dd a b / (pr a 3 + pr b 3) ^ 2)
  have e2E:=Numerics.e2.eq_1
  --> e2E : e2 = ∑ k ∈ range 36, ↑(ZZ k) * ∑ a ∈ range 645, ∑ b ∈ range 645, PP a b * ph (pp a b 3) (n2 (pp a b 0 - RR k 0) (pp a b 1 - RR k 1) (pp a b 2 - RR k 2))
  have ort:=@orth pN
  --> ort : ∀ {i j : ℕ}, i < 74 → j < 74 → ∑ a ∈ range 645, ∑ b ∈ range 645, CC i a * CC j b * ov a b = if i = j then 1 else 0
  have PPs:=PPs
  --> PPs : ∀ (t : ℕ → ℕ → ℝ), ∑ i ∈ range 74, ∑ a ∈ range 645, ∑ b ∈ range 645, CC i a * CC i b * (ov a b * t a b) = ∑ a ∈ range 645, ∑ b ∈ range 645, PP a b * t a b
  have bfM:=@bfm p
  --> bfM : ∀ {a b : ℕ}, a ∈ range 645 → b ∈ range 645 → ∀ (x : Space), bf a x * bf b x = ov a b * ga (pp a b 3) (v3 (pp a b)) x
  have mr:=@Finset.mem_range
  --> mr : ∀ {n m : ℕ}, m ∈ range n ↔ m < n
  have spin (f:ℕ→ℝ):∑a:Fin N0,f a=∑a∈range 74,(f a+f (74+a)):=by subst hN;/-> MO : Particles 148;  kine : ∀ (f : (Fin 148 → Space) → ℝ) (x : Fin 148 → Space), kinetic MO.mass f x = ∑ i, ∑ k, pD f i k x ^ 2 / 2;  pote : ∀ (x : Fin 148 → Space), MO.potential x = ∑ i, ∑ j < i, 1 / ‖x i - x j‖ - ∑ i, Vn (x i) + en -/ exact spin f
  have spin2 (f:ℕ→ℝ):∑a:Fin N0,f (a.val%74)=2*∑a∈range 74,f a:=by subst hN;exact spin2 f
  obtain ⟨n,rfl⟩:∃n,N0=n+2:=⟨146,hN⟩
  obtain ⟨rg,hr⟩:∃rg:ℕ→Finset ℕ,Finset.range=rg:=⟨_,rfl⟩
  rw [hr] at orbE VnE paE e1E e2E ort PPs bfM mr spin spin2 hW
  --> hW : ∑ i ∈ rg 74, ∑ j ∈ rg 74, (2 * (DD (pa i i)) (pa j j) - (DD (pa i j)) (pa i j)) ≤ W
  --> spin2 : ∀ (f : ℕ → ℝ), ∑ a, f (↑a % 74) = 2 * ∑ a ∈ rg 74, f a
  --> spin : ∀ (f : ℕ → ℝ), ∑ a, f ↑a = ∑ a ∈ rg 74, (f a + f (74 + a));  mr : ∀ {n m : ℕ}, m ∈ rg n ↔ m < n
  --> bfM : ∀ {a b : ℕ}, a ∈ rg 645 → b ∈ rg 645 → ∀ (x : Space), bf a x * bf b x = ov a b * ga (pp a b 3) (v3 (pp a b)) x
  --> PPs : ∀ (t : ℕ → ℕ → ℝ), ∑ i ∈ rg 74, ∑ a ∈ rg 645, ∑ b ∈ rg 645, CC i a * CC i b * (ov a b * t a b) = ∑ a ∈ rg 645, ∑ b ∈ rg 645, PP a b * t a b
  --> ort : ∀ {i j : ℕ}, i < 74 → j < 74 → ∑ a ∈ rg 645, ∑ b ∈ rg 645, CC i a * CC j b * ov a b = if i = j then 1 else 0
  --> e2E : e2 = ∑ k ∈ rg 36, ↑(ZZ k) * ∑ a ∈ rg 645, ∑ b ∈ rg 645, …
  --> e1E : e1 = ∑ a ∈ rg 645, ∑ b ∈ rg 645, PP a b * (3 / (pr a 3 + pr b 3) - 2 * dd a b / (pr a 3 + pr b 3) ^ 2)
  --> paE : ∀ (i j : ℕ), pa i j = ∑ a ∈ rg 645, ∑ b ∈ rg 645, (CC i a * CC j b * ov a b) • gv (pp a b)
  --> VnE : ∀ (x : Space), Vn x = ∑ a ∈ rg 36, ↑(ZZ a) / ‖x - v3 (RR a)‖
  --> orbE : ∀ (i : ℕ) (x : Space), orb i x = ∑ a ∈ rg 645, CC i a * bf a x
  clear hr
  have S i j {F:ℕ→ℕ→Space→ℝ} {v:ℕ→ℕ→ℝ} (h:∀a<645,∀b<645,HI volume (F a b) (v a b)):=HI.sum (rg 645) fun a u=>HI.sum (rg 645) fun b w=>(h a (mr.1 u) b (mr.1 w)).mul (CC i a*CC j b)
  --> S : ∀ (i j : ℕ) {F : ℕ → ℕ → Space → ℝ} {v : ℕ → ℕ → ℝ}, (∀ a < 645, ∀ b < 645, HI volume (F a b) (v a b)) → HI volume (fun x => ∑ i_1 ∈ rg 645, ∑ i_2 ∈ rg 645, CC i i_1 * CC j i_2 * F i_1 i_2 x) (∑ i_1 ∈ rg 645, ∑ i_2 ∈ rg 645, CC i i_1 * CC j i_2 * v i_1 i_2)
  have m i j x:orb i x*orb j x=∑a∈rg 645,∑b∈rg 645,CC i a*CC j b*(ov a b*ga (pp a b 3) (v3 (pp a b)) x):=by
    rw [orbE,orbE,sum_mul_sum];sc a h;sc b k;rw [←bfM h k];/-> a : ℕ;  h : a ∈ rg 645;  b : ℕ;  k : b ∈ rg 645  ⊢ CC i a * bf a x * (CC j b * bf b x) = CC i a * CC j b * (bf a x * bf b x) -/ ring
  let f (a:Fin (n+2)):=orb (a.val%74)
  have s a:ContDiff ℝ (⊤:ℕ∞) (f a):=by simp only [f];rw [funext (orbE _)];/-> ⊢ ContDiff ℝ ↑⊤ fun x => ∑ a_1 ∈ rg 645, CC (↑a % 74) a_1 * bf a_1 x -/ exact ContDiff.sum fun _ _=>contDiff_const.mul (gas _ _)
  have o:∀σ∈SG (n+2),∀τ∈SG (n+2),∀i,HI volume (fun x=>f (σ i) x*f (τ i) x) (if σ i=τ i then 1 else 0):=by
    intro σ u τ v i
    --> σ : Equiv.Perm (Fin (n + 2));  u : σ ∈ SG (n + 2);  τ : Equiv.Perm (Fin (n + 2));  v : τ ∈ SG (n + 2)
    --> i : Fin (n + 2)
    refine (S _ _ fun a h b k=>(ga1 (ppp p h k) (v3 (pp a b))).mul (ov a b)).c (fun x=>(m ((σ i).val%74) ((τ i).val%74) x).symm) ?_
    --> ⊢ ∑ i_1 ∈ rg 645, ∑ i_2 ∈ rg 645, CC (↑(σ i) % 74) i_1 * CC (↑(τ i) % 74) i_2 * (ov i_1 i_2 * 1) = if σ i = τ i then 1 else 0
    simp only [mul_one];rw [ort (by omega) (by omega)]
    --> ⊢ (if ↑(σ i) % 74 = ↑(τ i) % 74 then 1 else 0) = if σ i = τ i then 1 else 0
    have:=SGm.1 u i;have:=SGm.1 v i;/-> this✝ : ↑(σ i) < 74 ↔ ↑i < 74;  this : ↑(τ i) < 74 ↔ ↑i < 74 -/ exact if_congr (by rw [Fin.ext_iff];omega) rfl rfl
  have T:=Sl1 o s 1 (fun _=>0) fun i j=>(S (i.val%74) (j.val%74) fun a h b k=>gat (p a h) (p b k) (v3 (pr a)) (v3 (pr b))).c (fun x=>by
    --> i j : Fin (n + 2);  x : Space
    --> ⊢ ∑ i_1 ∈ rg 645, ∑ i_2 ∈ rg 645, CC (↑i % 74) i_1 * CC (↑j % 74) i_2 * ∑ k, pd (ga (pr i_1 3) (v3 (pr i_1))) k x * pd (ga (pr i_2 3) (v3 (pr i_2))) k x / 2 = 1 * ∑ k, pd (f i) k x * pd (f j) k x / 2 + 0 * (f i x * f j x)
    have d i k:pd (orb i) k x=∑a∈rg 645,CC i a*pd (ga (pr a 3) (v3 (pr a))) k x:=by rw [funext (orbE _)];/-> ⊢ pd (fun x => ∑ a ∈ rg 645, CC i a * bf a x) k x = ∑ a ∈ rg 645, CC i a * pd (ga (pr a 3) (v3 (pr a))) k x -/ exact pds (rg 645) (CC i) (fun a=>gas (pr a 3) (v3 (pr a))) k x
    simp only [f,d,one_mul,zero_mul,add_zero,Fin.sum_univ_three,sum_mul_sum]
    simp only [sum_div,←sum_add_distrib];sc a h;sc b k;ring) rfl
  --> T : HI volume (fun x => ∑ i, (1 * ∑ k, pD (Sl f) i k x ^ 2 / 2 + 0 * Sl f x ^ 2)) (↑(#(SG (n + 2))) * ∑ a, ∑ i ∈ rg 645, ∑ i_1 ∈ rg 645, CC (↑a % 74) i * CC (↑a % 74) i_1 * (ga (pr i 3 + pr i_1 3) (v3 (pr i)) (v3 (pr i_1)) * (3 / (pr i 3 + pr i_1 3) - 2 * ‖v3 (pr i) - v3 (pr i_1)‖ ^ 2 / (pr i 3 + pr i_1 3) ^ 2)))
  have V:=Sl1 o s 0 Vn fun i j=>(HI.sum (rg 36) fun c _=>(S (i.val%74) (j.val%74) fun a h b k=>((gan (ppp p h k) (v3 (pp a b)) (v3 (RR c))).c (fun _=>rfl) (Phe (ppp p h k) _ _)).mul (ov a b)).mul (ZZ c)).c (fun x=>by
    --> i j : Fin (n + 2);  x : Space
    --> ⊢ ∑ i_1 ∈ rg 36, ↑(ZZ i_1) * ∑ i_2 ∈ rg 645, ∑ i_3 ∈ rg 645, CC (↑i % 74) i_2 * CC (↑j % 74) i_3 * (ov i_2 i_3 * (ga (pp i_2 i_3 3) (v3 (pp i_2 i_3)) x / ‖x - v3 (RR i_1)‖)) = 0 * ∑ k, pd (f i) k x * pd (f j) k x / 2 + Vn x * (f i x * f j x)
    rw [zero_mul,zero_add,VnE,sum_mul];sc c h;simp only [f,m,mul_sum];sc a h;sc b h;ring) rfl
  --> V : HI volume (fun x => ∑ i, (0 * ∑ k, pD (Sl f) i k x ^ 2 / 2 + Vn (x i) * Sl f x ^ 2)) (↑(#(SG (n + 2))) * ∑ a, ∑ i ∈ rg 36, ↑(ZZ i) * ∑ i_1 ∈ rg 645, ∑ i_2 ∈ rg 645, CC (↑a % 74) i_1 * CC (↑a % 74) i_2 * (ov i_1 i_2 * ph (pp i_1 i_2 3) (‖v3 (pp i_1 i_2) - v3 (RR i)‖ ^ 2)))
  have T:HI volume (fun x=>∑i,∑k,pD (Sl f) i k x^2/2) ((SG (n+2)).card*(2*e1)):=T.c (fun x=>by simp only [one_mul,zero_mul,add_zero]) (by
    --> ⊢ ↑(#(SG (n + 2))) * ∑ a, ∑ i ∈ rg 645, ∑ i_1 ∈ rg 645, CC (↑a % 74) i * CC (↑a % 74) i_1 * (ga (pr i 3 + pr i_1 3) (v3 (pr i)) (v3 (pr i_1)) * (3 / (pr i 3 + pr i_1 3) - 2 * ‖v3 (pr i) - v3 (pr i_1)‖ ^ 2 / (pr i 3 + pr i_1 3) ^ 2)) = ↑(#(SG (n + 2))) * (2 * e1)
    rw [e1E,←PPs,←spin2];/-> ⊢ … = ↑(#(SG (n + 2))) * ∑ a, ∑ a_1 ∈ rg 645, ∑ b ∈ rg 645, CC (↑a % 74) a_1 * CC (↑a % 74) b * (ov a_1 b * (3 / (pr a_1 3 + pr b 3) - 2 * dd a_1 b / (pr a_1 3 + pr b 3) ^ 2)) -/ simp only [ove,dd,v3n])
  have V:HI volume (fun x=>(∑i,Vn (x i))*Sl f x^2) ((SG (n+2)).card*(2*e2)):=V.c (fun x=>by simp only [zero_mul,zero_add,sum_mul]) (by
    --> ⊢ ↑(#(SG (n + 2))) * ∑ a, ∑ i ∈ rg 36, ↑(ZZ i) * ∑ i_1 ∈ rg 645, ∑ i_2 ∈ rg 645, CC (↑a % 74) i_1 * CC (↑a % 74) i_2 * (ov i_1 i_2 * ph (pp i_1 i_2 3) (‖v3 (pp i_1 i_2) - v3 (RR i)‖ ^ 2)) = ↑(#(SG (n + 2))) * (2 * e2)
    refine congrArg (HMul.hMul _) ?_;rw [e2E,sum_comm,mul_sum];sc c h;rw [←mul_sum,mul_left_comm,←PPs,←spin2];/-> c : ℕ;  h : c ∈ rg 36  ⊢ ↑(ZZ c) * ∑ i, ∑ i_1 ∈ rg 645, ∑ i_2 ∈ rg 645, CC (↑i % 74) i_1 * CC (↑i % 74) i_2 * (ov i_1 i_2 * ph (pp i_1 i_2 3) (‖v3 (pp i_1 i_2) - v3 (RR c)‖ ^ 2)) = ↑(ZZ c) * ∑ a, ∑ a_1 ∈ rg 645, ∑ b ∈ rg 645, CC (↑a % 74) a_1 * CC (↑a % 74) b * (ov a_1 b * ph (pp a_1 b 3) (n2 (pp a_1 b 0 - RR c 0) (pp a_1 b 1 - RR c 1) (pp a_1 b 2 - RR c 2))) -/ simp only [v3n])
  have C:=Sl2 (n:=n) o (fun a b=>pa (a.val%74) (b.val%74)) fun i j x=>by
    --> i j : Fin (n + 2);  x : Space  ⊢ ↑(pa (↑i % 74) (↑j % 74)) x = f i x * f j x
    simp only [f,m,paE,Submodule.coe_sum,Finset.sum_apply];sc a h;sc b k
    --> a : ℕ;  h : a ∈ rg 645;  b : ℕ;  k : b ∈ rg 645
    --> ⊢ ↑((CC (↑i % 74) a * CC (↑j % 74) b * ov a b) • gv (pp a b)) x = CC (↑i % 74) a * CC (↑j % 74) b * (ov a b * ga (pp a b 3) (v3 (pp a b)) x)
    simp only [gv,Submodule.coe_smul,gge (ppp p (mr.1 h) (mr.1 k)),Pi.smul_apply,smul_eq_mul,mul_assoc]
  --> C : HI volume (fun x => (∑ i, ∑ j < i, 1 / ‖x i - x j‖) * Sl f x ^ 2) (↑(#(SG (n + 2))) * ((∑ a, ∑ b, ((DD (pa (↑a % 74) (↑a % 74))) (pa (↑b % 74) (↑b % 74)) - if ↑a < 74 ↔ ↑b < 74 then (DD (pa (↑a % 74) (↑b % 74))) (pa (↑a % 74) (↑b % 74)) else 0)) / 2))
  let w (a b:ℕ):=DD (pa (a%74) (a%74)) (pa (b%74) (b%74))-if (a<74↔b<74) then DD (pa (a%74) (b%74)) (pa (a%74) (b%74)) else 0
  have q:(∑a:Fin (n+2),∑b:Fin (n+2),w a b)/2≤W:=by
    refine le_trans (le_of_eq ?_) hW
    --> ⊢ (∑ a, ∑ b, w ↑a ↑b) / 2 = ∑ i ∈ rg 74, ∑ j ∈ rg 74, (2 * (DD (pa i i)) (pa j j) - (DD (pa i j)) (pa i j))
    rw [spin fun a=>∑b:Fin (n+2),w a b,sum_div];sc a h;rw [spin,spin,←sum_add_distrib,sum_div];sc b k
    --> a : ℕ;  h : a ∈ rg 74;  b : ℕ;  k : b ∈ rg 74
    --> ⊢ (w a b + w a (74 + b) + (w (74 + a) b + w (74 + a) (74 + b))) / 2 = 2 * (DD (pa a a)) (pa b b) - (DD (pa a b)) (pa a b)
    rw [mr] at h k;simp [w,h,k,Nat.mod_eq_of_lt];/-> h : a < 74;  k : b < 74  ⊢ ((DD (pa a a)) (pa b b) - (DD (pa a b)) (pa a b) + (DD (pa a a)) (pa b b) + ((DD (pa a a)) (pa b b) + ((DD (pa a a)) (pa b b) - (DD (pa a b)) (pa a b)))) / 2 = … -/ ring
  have C:HI volume (fun x:Cf (n+2)=>(∑i,∑j∈Iio i,1/‖x i-x j‖)*Sl f x^2) ((SG (n+2)).card*((∑a:Fin (n+2),∑b:Fin (n+2),w a b)/2)):=C
  have N:(0:ℝ)<(SG (n+2)).card:=Nat.cast_pos.2 (card_pos.2 ⟨1,SGm.2 fun _=>Iff.rfl⟩)
  refine cut MO al kine (Sls s) Slp (Sl0 o) T (((C.sub V).add ((Sl0 o).mul en)).c (fun x=>by rw [pote];generalize Sl f x=y;ring) rfl) N ?_
  --> ⊢ ↑(#(SG (n + 2))) * (2 * e1) + (↑(#(SG (n + 2))) * ((∑ a, ∑ b, w ↑a ↑b) / 2) - ↑(#(SG (n + 2))) * (2 * e2) + en * ↑(#(SG (n + 2)))) < ↑(#(SG (n + 2))) * E
  have z (n u:ℝ) (a:0< n) (b:u≤W):n*(2*e1)+(n*u-n*(2*e2)+en*n)< n*E:=by nlinarith only [a,b,hE]
  exact z _ _ N q
lemma upper (pN:∀i<74,0<NN i) {E W:ℝ} (hW:∑i∈range 74,∑j∈range 74,(2*DD (pa i i) (pa j j)-DD (pa i j) (pa i j))≤W) (hE:2*(e1-e2)+en+W<E):∃g,Mo.IsState g∧Mo.energy g<E:=by exact upper0 p rfl Mo rfl kine pote pN hW hE
end
abbrev Sp:=Metric.sphere (0:Space) 1
abbrev sm:Measure Sp:=(volume:Measure Space).toSphere
lemma si {f:Sp→ℝ} (h:Continuous f):Integrable f sm:=h.integrable_of_hasCompactSupport (.of_compactSpace _)
lemma sp1 (x:Sp):x.1 0^2+x.1 1^2+x.1 2^2=1:=by rw [←nsq];simp
open Pointwise in
lemma sinv (e:Space→Space) (l:IsLinearMap ℝ e) (n:∀x,‖e x‖^2=‖x‖^2) (f:Space→ℝ) (c:Continuous f):∫x,f (e x) ∂sm=∫x,f x ∂sm:=by
  obtain ⟨E,rfl⟩:∃E:Space≃ₗᵢ[ℝ]Space,⇑E=e:=⟨(LinearIsometry.mk (l.mk' e) fun x=>by simpa using n x).toLinearIsometryEquiv rfl,rfl⟩
  --> ⊢ ∫ (x : ↑Sp), f (E ↑x) ∂sm = ∫ (x : ↑Sp), f ↑x ∂sm
  let g (x:Sp):Sp:=⟨E x,by simp⟩
  have m:Measurable g:=Continuous.measurable (by fun_prop)
  refine ((HI.of (si (f:=fun x=>f x) (by fun_prop))).mp (e:=g) ⟨m,?_⟩).e
  --> ⊢ Measure.map g sm = sm
  ext s h
  --> s : Set ↑Sp;  h : MeasurableSet s  ⊢ (Measure.map g sm) s = sm s
  rw [Measure.map_apply m h,Measure.toSphere_apply' _ h,Measure.toSphere_apply' _ (m h)];congr 1
  --> ⊢ volume (Set.Ioo 0 1 • Subtype.val '' g ⁻¹' s) = volume (Set.Ioo 0 1 • Subtype.val '' s)
  refine Eq.trans ?_ (E.measurePreserving.measure_preimage_emb E.toHomeomorph.measurableEmbedding _)
  --> ⊢ volume (Set.Ioo 0 1 • Subtype.val '' g ⁻¹' s) = volume (⇑E ⁻¹' (Set.Ioo 0 1 • Subtype.val '' s))
  congr 1;ext x;constructor
  --> x : Space  ⊢ x ∈ Set.Ioo 0 1 • Subtype.val '' g ⁻¹' s → x ∈ ⇑E ⁻¹' (Set.Ioo 0 1 • Subtype.val '' s)
  · rintro ⟨t,a,_,⟨y,b,rfl⟩,rfl⟩;/-> t : ℝ;  a : t ∈ Set.Ioo 0 1;  y : ↑(Metric.sphere 0 1);  b : y ∈ g ⁻¹' s  ⊢ (fun x1 x2 => x1 • x2) t ↑y ∈ ⇑E ⁻¹' (Set.Ioo 0 1 • Subtype.val '' s) -/ exact ⟨t,a,_,⟨g y,b,rfl⟩,by simp [g]⟩
  --> x : Space  ⊢ x ∈ ⇑E ⁻¹' (Set.Ioo 0 1 • Subtype.val '' s) → x ∈ Set.Ioo 0 1 • Subtype.val '' g ⁻¹' s
  · rintro ⟨t,a,_,⟨y,b,rfl⟩,q⟩;/-> t : ℝ;  a : t ∈ Set.Ioo 0 1;  y : ↑(Metric.sphere 0 1);  b : y ∈ s;  q : (fun x1 x2 => x1 • x2) t ↑y = E x -/ exact ⟨t,a,_,⟨⟨E.symm y,by simp⟩,by simpa [g] using b,rfl⟩,E.injective (by simpa using q)⟩
lemma sder {F G:ℝ→Sp→ℝ} (a:∀t,Continuous (F t)) (b:Continuous G.uncurry) (h:∀t x,HasDerivAt (F · x) (G t x) t) (t):HasDerivAt (fun t=>∫x,F t x ∂sm) (∫x,G t x ∂sm) t:=by
  obtain ⟨B,k⟩:=((isCompact_closedBall t 1).prod isCompact_univ).exists_bound_of_continuousOn b.continuousOn
  exact (hasDerivAt_integral_of_dominated_loc_of_deriv_le (F':=G) (Metric.closedBall_mem_nhds t one_pos) (.of_forall fun t=>(si (a t)).1) (si (a t)) (si (b.uncurry_left t)).1 (.of_forall fun x s u=>k (s,x) ⟨u,trivial⟩) (integrable_const B) (.of_forall fun x s _=>h s x)).2
def Sm:Submodule ℝ (Space→ℝ) where
  carrier:={f|ContDiff ℝ (⊤:ℕ∞) f}
  add_mem' :=fun {f g} (a:ContDiff ℝ (⊤:ℕ∞) f) (b:ContDiff ℝ (⊤:ℕ∞) g)=>a.add b
  zero_mem':=show ContDiff ℝ (⊤:ℕ∞) (fun _:Space=>(0:ℝ)) from contDiff_const
  smul_mem' :=fun c f (h:ContDiff ℝ (⊤:ℕ∞) f)=>h.const_smul c
@[fun_prop] lemma Sms (f:Sm):ContDiff ℝ (⊤:ℕ∞) f.1:=f.2
@[fun_prop] lemma Smc (f:Sm):Continuous f.1:=(Sms f).continuous
lemma Smd (f:Sm) (x):DifferentiableAt ℝ f.1 x:=(Sms f).differentiable (by simp) x
def AA (k:Fin 3) (x:Space):Space:=x k•EuclideanSpace.single (k+1) 1-x (k+1)•EuclideanSpace.single k 1
def LL (k:Fin 3):Sm→ₗ[ℝ]Sm where
  toFun f:=⟨fun x=>fderiv ℝ f.1 x (AA k x),((Sms f).fderiv_right (m:=(⊤:ℕ∞)) (by simp)).clm_apply (by unfold AA;/-> ⊢ ContDiff ℝ ↑⊤ fun x => x.ofLp k • EuclideanSpace.single (k + 1) 1 - x.ofLp (k + 1) • EuclideanSpace.single k 1 -/ fun_prop)⟩
  map_add' f g:=by ext x;/-> x : Space  ⊢ ↑⟨fun x => (fderiv ℝ (↑(f + g)) x) (AA k x), ⋯⟩ x = ↑(⟨fun x => (fderiv ℝ (↑f) x) (AA k x), ⋯⟩ + ⟨fun x => (fderiv ℝ (↑g) x) (AA k x), ⋯⟩) x -/ simp [fderiv_add (Smd f x) (Smd g x)]
  map_smul' c f:=by ext x;/-> x : Space  ⊢ ↑⟨fun x => (fderiv ℝ (↑(c • f)) x) (AA k x), ⋯⟩ x = ↑((RingHom.id ℝ) c • ⟨fun x => (fderiv ℝ (↑f) x) (AA k x), ⋯⟩) x -/ simp [fderiv_const_smul (Smd f x)]
lemma LLe (k f x):(LL k f).1 x=x k*pd f.1 (k+1) x-x (k+1)*pd f.1 k x:=by simp [LL,AA,pd]
lemma LL0 (k f):∫x,(LL k f).1 x ∂sm=0:=by
  let r (t:ℝ) (x:Space):=x+sin t•AA k x+(1-cos t)•AA k (AA k x)
  have A:Continuous (AA k):=by unfold AA;/-> ⊢ Continuous fun x => x.ofLp k • EuclideanSpace.single (k + 1) 1 - x.ofLp (k + 1) • EuclideanSpace.single k 1 -/ fun_prop
  have c:=(Sms f).continuous_fderiv (by simp)
  --> c : Continuous (fderiv ℝ ↑f)
  have H:=sder (F:=fun t x=>f.1 (r t x)) (G:=fun t x=>fderiv ℝ f.1 (r t x) (cos t•AA k x+(- -sin t)•AA k (AA k x))) (fun t=>(Smc f).comp (by fun_prop)) (by unfold Function.uncurry;fun_prop) (fun t x=>(Smd f _).hasFDerivAt.comp_hasDerivAt t ((((hasDerivAt_sin t).smul_const _).const_add _).add (((hasDerivAt_cos t).const_sub 1).smul_const _))) 0
  --> H : HasDerivAt (fun t => ∫ (x : ↑Sp), ↑f (r t ↑x) ∂sm) (∫ (x : ↑Sp), (fderiv ℝ (↑f) (r 0 ↑x)) (cos 0 • AA k ↑x + - -sin 0 • AA k (AA k ↑x)) ∂sm) 0
  have e t:=sinv (r t) ⟨fun x y=>by ext i;fin_cases k <;> fin_cases i <;> simp [r,AA] <;> ring,fun x y=>by ext i;fin_cases k <;> fin_cases i <;> simp [r,AA] <;> ring⟩ (fun x=>by
    --> t : ℝ;  x : Space  ⊢ ‖r t x‖ ^ 2 = ‖x‖ ^ 2
    have:=sin_sq_add_cos_sq t;rw [nsq,nsq];fin_cases k <;> simp [r,AA] <;> grind) f.1 (Smc f)
  --> e : ∀ (t : ℝ), ∫ (x : ↑Sp), ↑f (r t ↑x) ∂sm = ∫ (x : ↑Sp), ↑f ↑x ∂sm
  simp only [e] at H
  --> H : HasDerivAt (fun t => ∫ (x : ↑Sp), ↑f ↑x ∂sm) … 0
  simpa [r,LL] using H.unique (hasDerivAt_const _ _)
lemma ipi (f g:Sm):Integrable (fun x:Sp=>f.1 x*g.1 x) sm:=si (((Smc f).mul (Smc g)).comp continuous_subtype_val)
def ip:Sm→ₗ[ℝ]Sm→ₗ[ℝ]ℝ:=LinearMap.mk₂ ℝ (fun f g=>∫x,f.1 x*g.1 x ∂sm)
  (fun f g h=>by rw [←integral_add (ipi _ _) (ipi _ _)];/-> ⊢ ∫ (x : ↑Sp), ↑(f + g) ↑x * ↑h ↑x ∂sm = ∫ (a : ↑Sp), ↑f ↑a * ↑h ↑a + ↑g ↑a * ↑h ↑a ∂sm -/ simp [add_mul])
  (fun c f g=>by rw [←integral_smul];congr 1;ext;simp;/-> x✝ : ↑Sp  ⊢ c * ↑f ↑x✝ * ↑g ↑x✝ = c * (↑f ↑x✝ * ↑g ↑x✝) -/ ring)
  (fun f g h=>by rw [←integral_add (ipi _ _) (ipi _ _)];/-> ⊢ ∫ (x : ↑Sp), ↑f ↑x * ↑(g + h) ↑x ∂sm = ∫ (a : ↑Sp), ↑f ↑a * ↑g ↑a + ↑f ↑a * ↑h ↑a ∂sm -/ simp [mul_add])
  (fun c f g=>by rw [←integral_smul];congr 1;ext;simp;/-> x✝ : ↑Sp  ⊢ ↑f ↑x✝ * (c * ↑g ↑x✝) = c * (↑f ↑x✝ * ↑g ↑x✝) -/ ring)
lemma ipH (f g:Sm):HI sm (fun x=>f.1 x*g.1 x) (ip f g):=⟨ipi f g,rfl⟩
lemma ipc (f g):ip f g=ip g f:=by simp [ip,mul_comm]
lemma ipp (f):0≤ ip f f:=integral_nonneg fun _=>mul_self_nonneg _
lemma ipL (k f g):ip (LL k f) g= -ip f (LL k g):=by
  rw [eq_neg_iff_add_eq_zero,←((ipH _ _).add (ipH _ _)).e,←LL0 k ⟨f.1*g.1,(Sms f).mul (Sms g)⟩]
  --> ⊢ ∫ (x : ↑Sp), ↑((LL k) f) ↑x * ↑g ↑x + ↑f ↑x * ↑((LL k) g) ↑x ∂sm = ∫ (x : ↑Sp), ↑((LL k) ⟨↑f * ↑g, ⋯⟩) ↑x ∂sm
  congr 1;ext x;simp [LL,fderiv_mul (Smd f _) (Smd g _)];/-> x : ↑Sp  ⊢ (fderiv ℝ ↑f ↑x) (AA k ↑x) * ↑g ↑x + ↑f ↑x * (fderiv ℝ ↑g ↑x) (AA k ↑x) = ↑f ↑x * (fderiv ℝ ↑g ↑x) (AA k ↑x) + ↑g ↑x * (fderiv ℝ ↑f ↑x) (AA k ↑x) -/ ring
def En:Sm→ₗ[ℝ]Sm→ₗ[ℝ]ℝ:=∑k,ip.compl₁₂ (LL k) (LL k)
lemma Ene (f g):En f g=∑k,ip (LL k f) (LL k g):=by simp [En]
lemma Enc (f g):En f g=En g f:=by simp only [Ene,ipc]
def lam (l:ℕ):ℝ:=l*(l+1)
lemma lamm:StrictMono lam:=fun a b h=>by unfold lam;gcongr
def Ei (l:ℕ) (g:Sm):Prop:=∀f,En f g=lam l*ip f g
lemma Eio {l m f g} (a:Ei l f) (b:Ei m g) (h:l≠m):ip f g=0:=by
  have:=b f;rw [Enc,a g,ipc] at this;/-> this : lam l * (ip f) g = lam m * (ip f) g -/ simpa [lamm.injective.ne h] using this
section
open MvPolynomial
abbrev Po:=MvPolynomial (Fin 3) ℝ
lemma evs (p:Po):ContDiff ℝ (⊤:ℕ∞) fun x:Space=>eval x.ofLp p:=by
  induction p using MvPolynomial.induction_on <;> simp only [eval_C,map_add,map_mul,eval_X] <;> fun_prop
def ev:Po→ₗ[ℝ]Sm where
  toFun p:=⟨_,evs p⟩
  map_add' p q:=by ext;/-> x✝ : Space  ⊢ ↑⟨fun x => (eval x.ofLp) (p + q), ⋯⟩ x✝ = ↑(⟨fun x => (eval x.ofLp) p, ⋯⟩ + ⟨fun x => (eval x.ofLp) q, ⋯⟩) x✝ -/ simp
  map_smul' p q:=by ext;/-> x✝ : Space  ⊢ ↑⟨fun x => (eval x.ofLp) (p • q), ⋯⟩ x✝ = ↑((RingHom.id ℝ) p • ⟨fun x => (eval x.ofLp) q, ⋯⟩) x✝ -/ simp
@[simp] lemma eve (p x):(ev p).1 x=eval x.ofLp p:=rfl
lemma evd (p k x):pd (ev p).1 k x=eval x.ofLp (pderiv k p):=by
  unfold pd
  --> ⊢ (fderiv ℝ (↑(ev p)) x) (EuclideanSpace.single k 1) = (eval x.ofLp) ((pderiv k) p)
  induction p using MvPolynomial.induction_on with
  --> a : ℝ  ⊢ (fderiv ℝ (↑(ev (C a))) x) (EuclideanSpace.single k 1) = (eval x.ofLp) ((pderiv k) (C a))
  | C a=>simp [ev]
  --> p q : MvPolynomial (Fin 3) ℝ
  --> a : (fderiv ℝ (↑(ev p)) x) (EuclideanSpace.single k 1) = (eval x.ofLp) ((pderiv k) p)
  --> b : (fderiv ℝ (↑(ev q)) x) (EuclideanSpace.single k 1) = (eval x.ofLp) ((pderiv k) q)
  --> ⊢ (fderiv ℝ (↑(ev (p + q))) x) (EuclideanSpace.single k 1) = (eval x.ofLp) ((pderiv k) (p + q))
  | add p q a b=>simp [fderiv_add (Smd _ _) (Smd _ _),a,b]
  | mul_X p i a=>
    --> p : MvPolynomial (Fin 3) ℝ;  i : Fin 3
    --> a : (fderiv ℝ (↑(ev p)) x) (EuclideanSpace.single k 1) = (eval x.ofLp) ((pderiv k) p)
    --> ⊢ (fderiv ℝ (↑(ev (p * X i))) x) (EuclideanSpace.single k 1) = (eval x.ofLp) ((pderiv k) (p * X i))
    rw [show (ev (p*X i)).1=(ev p).1*⇑(EuclideanSpace.proj (𝕜:=ℝ) i) by ext;simp,fderiv_mul (Smd _ _) (ContinuousLinearMap.differentiableAt _),ContinuousLinearMap.fderiv]
    --> ⊢ (↑(ev p) x • EuclideanSpace.proj i + (EuclideanSpace.proj i) x • fderiv ℝ (↑(ev p)) x) (EuclideanSpace.single k 1) = …
    by_cases h:i=k <;> simp [a,h,pderiv_X,Pi.single_apply]
def LP (k:Fin 3):Po→ₗ[ℝ]Po:=(X k:Po)•(pderiv (k+1)).toLinearMap-(X (k+1):Po)•(pderiv k).toLinearMap
def De:Po→ₗ[ℝ]Po:= -∑k,LP k∘ₗLP k
lemma DeE {l p} (h:De p=lam l•p):Ei l (ev p):=fun f=>by
  --> ⊢ (En f) (ev p) = lam l * (ip f) (ev p)
  have e k p:LL k (ev p)=ev (LP k p):=by ext x;rw [LLe,evd,evd,eve];/-> x : Space  ⊢ x.ofLp k * (eval x.ofLp) ((pderiv (k + 1)) p) - x.ofLp (k + 1) * (eval x.ofLp) ((pderiv k) p) = (eval x.ofLp) ((LP k) p) -/ simp [LP]
  have:=congrArg (fun p=>ip f (ev p)) h
  --> this : (ip f) (ev (De p)) = (ip f) (ev (lam l • p))
  simpa [Ene,ipL,e,De] using this
lemma pdc (i j) (p:Po):pderiv i (pderiv j p)=pderiv j (pderiv i p) := …  -- left out, as it's much like another proof
def R2:Po:=X 0*X 0+X 1*X 1+X 2*X 2
lemma DeR (p):De (R2*p)=R2*De p:=by
  have e k p:LP k (R2*p)=R2*LP k p:=by fin_cases k <;> simp [LP,R2,pderiv_X] <;> ring
  simp [De,e,mul_sum]
lemma DeH {p:Po} {n} (h:p.IsHomogeneous n):De p=lam n•p-R2*∑k,pderiv k (pderiv k p):=by
  let E:Po→ₗ[ℝ]Po:=∑k,(X k:Po)•(pderiv k).toLinearMap
  have e:E p=(n:ℝ)•p:=by rw [Nat.cast_smul_eq_nsmul,←h.sum_X_mul_pderiv];/-> ⊢ E p = ∑ i, X i * (pderiv i) p -/ simp [E]
  rw [show lam n•p=E (E p)+E p by rw [e,map_smul,e,lam];/-> ⊢ (↑n * (↑n + 1)) • p = ↑n • ↑n • p + ↑n • p -/ module]
  --> ⊢ De p = E (E p) + E p - R2 * ∑ k, (pderiv k) ((pderiv k) p)
  simp [De,LP,E,R2,Fin.sum_univ_three,pderiv_X,pdc 1 0,pdc 2 0,pdc 2 1];ring
lemma poin (f:Sm) (o:∀n<3,∀p:Po,p.IsHomogeneous n→ip f (ev p)=0):12*ip f f≤En f f:=by
  let E (l:ℕ):Submodule ℝ Po:=LinearMap.ker (De-lam l•LinearMap.id)⊓⨅_:l<3,LinearMap.ker (ip f∘ₗev)
  have Em l p:p∈E l↔De p=lam l•p∧(l<3→ip f (ev p)=0):=by simp [E,sub_eq_zero]
  clear_value E
  let V (n:ℕ):=Submodule.span ℝ {p|∃l< n,p∈E l}
  have Vm {a b} (h:a≤ b):V a≤V b:=Submodule.span_mono fun p ⟨l,u,v⟩=>⟨l,by omega,v⟩
  have su n q (h:q∈V n):∃u∈V n,lam n•u-De u=R2*q:=by
    refine (Submodule.span_le (p:=((V n).map (lam n•LinearMap.id-De)).comap (LinearMap.mulLeft ℝ R2))).2 ?_ h
    --> ⊢ {p | ∃ l < n, p ∈ E l} ⊆ ↑(Submodule.comap (LinearMap.mulLeft ℝ R2) (Submodule.map (lam n • LinearMap.id - De) (V n)))
    rintro q ⟨l,a,b⟩;rw [Em] at b
    --> h : q✝ ∈ V n;  l : ℕ;  a : l < n;  b : De q = lam l • q ∧ (l < 3 → (ip f) (ev q) = 0)
    --> ⊢ q ∈ ↑(Submodule.comap (LinearMap.mulLeft ℝ R2) (Submodule.map (lam n • LinearMap.id - De) (V n)))
    have d:De (R2*q)=lam l•(R2*q):=by rw [DeR,b.1,mul_smul_comm]
    refine ⟨(lam n-lam l)⁻¹•(R2*q),(V n).smul_mem _ (Submodule.subset_span ⟨l,a,(Em _ _).2 ⟨d,fun h=>?_⟩⟩),?_⟩
    --> h : l < 3  ⊢ (ip f) (ev (R2 * q)) = 0
    · rw [←b.2 h];/-> ⊢ (ip f) (ev (R2 * q)) = (ip f) (ev q) -/ simp [ip,R2,←sq,sp1]
    --> ⊢ (lam n • LinearMap.id - De) ((lam n - lam l)⁻¹ • (R2 * q)) = (LinearMap.mulLeft ℝ R2) q
    · rw [map_smul];change _•(lam n•(R2*q)-De (R2*q))=R2*q;/-> ⊢ (lam n - lam l)⁻¹ • (lam n • (R2 * q) - De (R2 * q)) = R2 * q -/ rw [d,←sub_smul,inv_smul_smul₀ (sub_pos.2 (lamm a)).ne']
  have ho n:∀p:Po,p.IsHomogeneous n→p∈V (n+1):=by
    induction n using Nat.strong_induction_on with | _ n ih=>
    --> ih : ∀ m < n, ∀ (p : Po), IsHomogeneous p m → p ∈ V (m + 1)
    intro p h
    --> p : Po;  h : IsHomogeneous p n
    obtain ⟨u,a,b⟩:=su n (∑k,pderiv k (pderiv k p)) (by
      --> ⊢ ∑ k, (pderiv k) ((pderiv k) p) ∈ V n
      rcases n with _|n
      --> ih : ∀ m < 0, ∀ (p : Po), IsHomogeneous p m → p ∈ V (m + 1);  h : IsHomogeneous p 0
      --> ⊢ ∑ k, (pderiv k) ((pderiv k) p) ∈ V 0
      · rw [totalDegree_eq_zero_iff_eq_C.1 (Nat.le_zero.1 h.totalDegree_le)];/-> ⊢ ∑ k, (pderiv k) ((pderiv k) (C (coeff 0 p))) ∈ V 0 -/ simp
      --> ih : ∀ m < n + 1, ∀ (p : Po), IsHomogeneous p m → p ∈ V (m + 1);  h : IsHomogeneous p (n + 1)
      --> ⊢ ∑ k, (pderiv k) ((pderiv k) p) ∈ V (n + 1)
      · exact Submodule.sum_mem _ fun k _=>Vm (by omega) (ih (n+1-1-1) (by omega) _ h.pderiv.pderiv))
    --> u : Po;  a : u ∈ V n;  b : lam n • u - De u = R2 * ∑ k, (pderiv k) ((pderiv k) p)
    rw [←sub_add_cancel p u]
    --> ⊢ p - u + u ∈ V (n + 1)
    refine add_mem (Submodule.subset_span ⟨n,by omega,(Em _ _).2 ⟨by rw [map_sub,DeH h,←b];module,fun k=>?_⟩⟩) (Vm (by omega) a)
    --> k : n < 3  ⊢ (ip f) (ev (p - u)) = 0
    have:ip f (ev u)=0:=(Submodule.span_le (p:=LinearMap.ker (ip f∘ₗev))).2 (by rintro q ⟨l,c,d⟩;exact ((Em _ _).1 d).2 (by omega)) a
    simp [this,o n k p h]
  have H (p:Po):12*ip f f≤En f f+12*ip (ev p-f) (ev p-f):=by
    have:p∈⨆l,E l:=by
      rw [←sum_homogeneousComponent p]
      --> ⊢ ∑ i ∈ range (totalDegree p + 1), (homogeneousComponent i) p ∈ ⨆ l, E l
      exact Submodule.sum_mem _ fun n _=>Submodule.span_le.2 (by rintro q ⟨l,_,h⟩;exact Submodule.mem_iSup_of_mem l h) (ho n _ (homogeneousComponent_isHomogeneous n p))
    obtain ⟨q,h,e⟩:=(Submodule.mem_iSup_iff_exists_finsupp _ _).1 this
    --> q : ℕ →₀ Po;  h : ∀ (i : ℕ), q i ∈ E i;  e : (q.sum fun _i xi => xi) = p
    simp only [Em] at h
    --> h : ∀ (i : ℕ), De (q i) = lam i • q i ∧ (i < 3 → (ip f) (ev (q i)) = 0)
    have ei l:=DeE (h l).1
    --> ei : ∀ (l : ℕ), Ei l (ev (q l))
    let c (l:ℕ):ℝ:=if l<3 then 0 else 12/lam l
    let g (c:ℕ→ℝ):Sm:=∑l∈q.support,c l•ev (q l)
    have e:ev p=g 1:=by simp [←e,g,Finsupp.sum]
    have i1 u c:ip u (g c)=∑l∈q.support,c l*ip u (ev (q l)):=by simp [g]
    have i2 u:En u (g c)=ip u (g fun l=>c l*lam l):=by simp [g,fun l=>ei l u,mul_assoc]
    have i3 c d:ip (g c) (g d)=∑l∈q.support,d l*c l*ip (ev (q l)) (ev (q l)):=by
      rw [i1];sc l k;/-> l : ℕ;  k : l ∈ q.support  ⊢ d l * (ip (g c)) (ev (q l)) = d l * c l * (ip (ev (q l))) (ev (q l)) -/ rw [ipc,i1,sum_eq_single_of_mem l k fun m _ n=>by rw [Eio (ei l) (ei m) n.symm,mul_zero],mul_assoc]
    have lg l (k:¬l<3):12≤ lam l:=le_trans (by norm_num [lam]) (lamm.monotone (not_lt.1 k))
    have a:En f (g c)=12*ip f (g 1):=by
      rw [i2,i1,i1,mul_sum];sc l k;by_cases k:l<3
      --> l : ℕ;  k✝ : l ∈ q.support;  k : l < 3
      --> ⊢ c l * lam l * (ip f) (ev (q l)) = 12 * (1 l * (ip f) (ev (q l)))
      · simp [(h l).2 k]
      --> l : ℕ;  k✝ : l ∈ q.support;  k : ¬l < 3
      --> ⊢ c l * lam l * (ip f) (ev (q l)) = 12 * (1 l * (ip f) (ev (q l)))
      · have:=lg l k;simp only [c,if_neg k,Pi.one_apply];/-> this : 12 ≤ lam l  ⊢ 12 / lam l * lam l * (ip f) (ev (q l)) = 12 * (1 * (ip f) (ev (q l))) -/ field_simp
    have b:En (g c) (g c)≤12*ip (g 1) (g 1):=by
      rw [i2,i3,i3,mul_sum];simp only [←mul_assoc];refine sum_le_sum fun l _=>mul_le_mul_of_nonneg_right ?_ (ipp _)
      --> l : ℕ;  x✝ : l ∈ q.support  ⊢ c l * lam l * c l ≤ 12 * 1 l * 1 l
      by_cases k:l<3
      --> k : l < 3
      · simp [c,k]
      --> k : ¬l < 3
      · have:=lg l k;simp only [c,if_neg k,Pi.one_apply];field_simp;/-> this : 12 ≤ lam l  ⊢ 12 ≤ lam l -/ linarith
    have z:0≤En (f-g c) (f-g c):=by rw [Ene];/-> ⊢ 0 ≤ ∑ k, (ip ((LL k) (f - g c))) ((LL k) (f - g c)) -/ exact sum_nonneg fun _ _=>ipp _
    simp only [e,map_sub,LinearMap.sub_apply,Enc _ f,ipc _ f] at z ⊢;/-> z : 0 ≤ (En f) f - (En f) (g c) - ((En f) (g c) - (En (g c)) (g c))  ⊢ 12 * (ip f) f ≤ (En f) f + 12 * ((ip (g 1)) (g 1) - (ip f) (g 1) - ((ip f) (g 1) - (ip f) f)) -/ linarith
  let co (i:Fin 3):C(Sp,ℝ):=⟨fun x=>x.1 i,by fun_prop⟩
  let A:=(aeval (R:=ℝ) co).range
  let F:C(Sp,ℝ):=⟨fun x=>f.1 x,(Smc f).comp continuous_subtype_val⟩
  have d:F∈closure (A:Set C(Sp,ℝ)):=ContinuousMap.continuousMap_mem_subalgebra_closure_of_separatesPoints A (fun x y h=>by
    --> x y : ↑Sp;  h : x ≠ y  ⊢ ∃ f ∈ (fun f => ⇑f) '' ↑A, f x ≠ f y
    obtain ⟨i,k⟩:∃i,x.1 i≠y.1 i:=by contrapose! h;ext i;/-> h : ∀ (i : Fin 3), (↑x).ofLp i = (↑y).ofLp i;  i : Fin 3  ⊢ (↑x).ofLp i = (↑y).ofLp i -/ exact h i
    exact ⟨_,⟨co i,⟨X i,by simp⟩,rfl⟩,k⟩) F
  have c:Continuous fun u:C(Sp,ℝ)=>∫x in Set.univ,(u x-F x)^2 ∂sm:=by
    have:Continuous fun u:C(Sp,ℝ)=>∫x,u x ∂sm:=(continuous_integral.comp (ContinuousMap.toLp (E:=ℝ) 1 sm ℝ).continuous).congr fun u=>integral_congr_ae (ContinuousMap.coeFn_toLp sm u)
    simp only [Measure.restrict_univ,sq];/-> ⊢ Continuous fun u => ∫ (x : ↑Sp), (u x - F x) * (u x - F x) ∂sm -/ exact this.comp (f:=fun u=>(u-F)*(u-F)) (by fun_prop)
  have:=closure_minimal (t:={u:C(Sp,ℝ)|12*ip f f≤En f f+12*∫x in Set.univ,(u x-F x)^2 ∂sm}) (by
    --> ⊢ ↑A ⊆ {u | 12 * (ip f) f ≤ (En f) f + 12 * ∫ (x : ↑Sp) in Set.univ, (u x - F x) ^ 2 ∂sm}
    rintro _ ⟨p,rfl⟩
    --> p : MvPolynomial (Fin 3) ℝ
    --> ⊢ (aeval co).toRingHom p ∈ {u | 12 * (ip f) f ≤ (En f) f + 12 * ∫ (x : ↑Sp) in Set.univ, (u x - F x) ^ 2 ∂sm}
    have e x:aeval co p x=eval x.1.ofLp p:=by
      induction p using MvPolynomial.induction_on with
      --> a : ℝ  ⊢ ((aeval co) (C a)) x = (eval (↑x).ofLp) (C a)
      | C a=>simp
      --> q : MvPolynomial (Fin 3) ℝ;  a : ((aeval co) p) x = (eval (↑x).ofLp) p
      --> b : ((aeval co) q) x = (eval (↑x).ofLp) q  ⊢ ((aeval co) (p + q)) x = (eval (↑x).ofLp) (p + q)
      | add p q a b=>simp [a,b]
      --> i : Fin 3;  a : ((aeval co) p) x = (eval (↑x).ofLp) p
      --> ⊢ ((aeval co) (p * X i)) x = (eval (↑x).ofLp) (p * X i)
      | mul_X p i a=>simp only [map_mul,ContinuousMap.mul_apply,a,aeval_X,eval_X];/-> ⊢ (eval (↑x).ofLp) p * (co i) x = (eval (↑x).ofLp) p * (↑x).ofLp i -/ rfl
    have:=H p;rw [←(ipH (ev p-f) _).e] at this
    --> this : 12 * (ip f) f ≤ (En f) f + 12 * ∫ (x : ↑Sp), ↑(ev p - f) ↑x * ↑(ev p - f) ↑x ∂sm
    simpa [e,sq,F] using this) (isClosed_le continuous_const (continuous_const.add (continuous_const.mul c))) d
  --> this : F ∈ {u | 12 * (ip f) f ≤ (En f) f + 12 * ∫ (x : ↑Sp) in Set.univ, (u x - F x) ^ 2 ∂sm}
  simpa using this
def YP:Fin 9→Po:=![1,X 0,X 1,X 2,X 0*X 1,X 1*X 2,X 0*X 2,X 0*X 0-X 1*X 1,X 0*X 0+X 1*X 1-X 2*X 2-X 2*X 2]
def Yl:Fin 9→ℕ:=![0,1,1,1,2,2,2,2,2]
lemma YPe (m):Ei (Yl m) (ev (YP m)):=DeE (by
  --> ⊢ De (YP m) = lam (Yl m) • YP m
  rw [show lam (Yl m)=(Yl m*(Yl m+1):ℕ) by simp [lam],Nat.cast_smul_eq_nsmul]
  --> ⊢ De (YP m) = (Yl m * (Yl m + 1)) • YP m
  fin_cases m <;> simp [YP,Yl,De,LP,Fin.sum_univ_three,pderiv_X] <;> ring)
lemma YPp (m):0< ip (ev (YP m)) (ev (YP m)):=by
  refine integral_pos_of_integrable_nonneg_nonzero (x:=(⟨!₂[2/7,3/7,6/7],by simp [EuclideanSpace.norm_eq,Fin.sum_univ_three];norm_num⟩:Sp)) (((Smc _).mul (Smc _)).comp continuous_subtype_val) (ipi _ _) (fun _=>mul_self_nonneg _) ?_
  --> ⊢ ↑(ev (YP m)) ↑⟨!₂[2 / 7, 3 / 7, 6 / 7], ⋯⟩ * ↑(ev (YP m)) ↑⟨!₂[2 / 7, 3 / 7, 6 / 7], ⋯⟩ ≠ 0
  simp only [eve];/-> ⊢ (eval ![2 / 7, 3 / 7, 6 / 7]) (YP m) * (eval ![2 / 7, 3 / 7, 6 / 7]) (YP m) ≠ 0 -/ fin_cases m <;> simp [YP] <;> norm_num
def fl (k:Fin 4) (x:Space):Space:=![!₂[-x 0,x 1,x 2],!₂[x 0,-x 1,x 2],!₂[x 0,x 1,-x 2],!₂[x 1,x 0,x 2]] k
lemma YPo {m n} (h:m< n):ip (ev (YP m)) (ev (YP n))=0:=by
  by_cases e:Yl m=Yl n
  swap;/-> e : ¬Yl m = Yl n -/ exact Eio (YPe m) (YPe n) e
  --> e : Yl m = Yl n
  have k (k:Fin 4) (p q:Po) (o:∀x,eval (fl k x).ofLp p*eval (fl k x).ofLp q+eval x.ofLp p*eval x.ofLp q=0):ip (ev p) (ev q)=0:=by
    have:=sinv (fl k) ⟨fun x y=>by ext i;fin_cases k <;> fin_cases i <;> simp [fl,add_comm],fun x y=>by ext i;fin_cases k <;> fin_cases i <;> simp [fl]⟩ (fun x=>by rw [nsq,nsq];fin_cases k <;> simp [fl,add_comm]) _ ((Smc (ev p)).mul (Smc (ev q)))
    --> this : ∫ (x : ↑Sp), (↑(ev p) * ↑(ev q)) (fl k ↑x) ∂sm = ∫ (x : ↑Sp), (↑(ev p) * ↑(ev q)) ↑x ∂sm
    simp only [Pi.mul_apply,eve,fun x=>eq_neg_of_add_eq_zero_left (o x),integral_neg] at this
    --> this : -∫ (a : ↑Sp), (eval (↑a).ofLp) p * (eval (↑a).ofLp) q ∂sm = ∫ (a : ↑Sp), (eval (↑a).ofLp) p * (eval (↑a).ofLp) q ∂sm
    rw [←(ipH _ _).e];simp only [eve];/-> ⊢ ∫ (x : ↑Sp), (eval (↑x).ofLp) p * (eval (↑x).ofLp) q ∂sm = 0 -/ linarith
  fin_cases m <;> fin_cases n <;> first | exact absurd h (by decide) | exact absurd e (by decide) | (apply k 0;intro x;simp [YP,fl];done) | (apply k 1;intro x;simp [YP,fl];done) | (apply k 3;intro x;simp [YP,fl];ring)
lemma YPs (f:Sm) (h:∀m,ip f (ev (YP m))=0) (n) (hn:n<3) (p:Po) (hp:p.IsHomogeneous n):ip f (ev p)=0:=by
  let T:=ip f∘ₗev
  have r:T R2=T 1:=by change ip f (ev R2)=ip f (ev 1);rw [←(ipH _ _).e,←(ipH _ _).e];simp only [eve];/-> ⊢ ∫ (x : ↑Sp), ↑f ↑x * (eval (↑x).ofLp) R2 ∂sm = ∫ (x : ↑Sp), ↑f ↑x * (eval (↑x).ofLp) 1 ∂sm -/ simp [R2,←sq,sp1]
  change ∀m,T (YP m)=0 at h;change T p=0;clear_value T
  simp [Fin.forall_fin_succ,YP,R2] at h r
  --> h : T 1 = 0 ∧ T (X 0) = 0 ∧ T (X 1) = 0 ∧ T (X 2) = 0 ∧ T (X 0 * X 1) = 0 ∧ T (X 1 * X 2) = 0 ∧ T (X 0 * X 2) = 0 ∧ T (X 0 * X 0) - T (X 1 * X 1) = 0 ∧ T (X 0 * X 0) + T (X 1 * X 1) - T (X 2 * X 2) - T (X 2 * X 2) = 0
  --> r : T (X 0 * X 0) + T (X 1 * X 1) + T (X 2 * X 2) = T 1
  obtain ⟨h0,h1,h2,h3,h4,h5,h6,h7,h8⟩:=h
  --> h0 : T 1 = 0;  h1 : T (X 0) = 0;  h2 : T (X 1) = 0;  h3 : T (X 2) = 0;  h4 : T (X 0 * X 1) = 0
  --> h5 : T (X 1 * X 2) = 0;  h6 : T (X 0 * X 2) = 0;  h7 : T (X 0 * X 0) - T (X 1 * X 1) = 0
  --> h8 : T (X 0 * X 0) + T (X 1 * X 1) - T (X 2 * X 2) - T (X 2 * X 2) = 0
  rw [p.as_sum,map_sum];refine sum_eq_zero fun d k=>?_
  --> d : Fin 3 →₀ ℕ;  k : d ∈ support p  ⊢ T ((monomial d) (coeff d p)) = 0
  have e:=hp (mem_support_iff.1 k)
  --> e : (Finsupp.weight 1) d = n
  simp [Finsupp.weight_apply,Finsupp.sum_fintype,Fin.sum_univ_three] at e
  --> e : d 0 + d 1 + d 2 = n
  rw [monomial_eq,←smul_eq_C_mul,map_smul,Finsupp.prod_pow,Fin.prod_univ_three];apply smul_eq_zero_of_right
  --> ⊢ T (X 0 ^ d 0 * X 1 ^ d 1 * X 2 ^ d 2) = 0
  generalize d 0=a at *;generalize d 1=b at *;generalize d 2=c at *
  --> a b c : ℕ;  e : a + b + c = n  ⊢ T (X 0 ^ a * X 1 ^ b * X 2 ^ c) = 0
  obtain ⟨_,_,_⟩:a<3∧b<3∧c<3:=by omega
  interval_cases a <;> interval_cases b <;> interval_cases c <;> first | omega | (simp [sq];linarith)
end
def YY (m:Fin 9):Sm:=(√(ip (ev (YP m)) (ev (YP m))))⁻¹•ev (YP m)
lemma YYo (m n):ip (YY m) (YY n)=if m=n then 1 else 0:=by
  rcases lt_trichotomy m n with h|rfl|h
  --> h : m < n
  · simp [YY,YPo h,h.ne]
  --> ⊢ (ip (YY m)) (YY m) = if m = m then 1 else 0
  · have:=YPp m;simp [YY];field_simp;/-> this : 0 < (ip (ev (YP m))) (ev (YP m))  ⊢ (ip (ev (YP m))) (ev (YP m)) = √((ip (ev (YP m))) (ev (YP m))) ^ 2 -/ simp [this.le]
  --> h : n < m
  · rw [ipc];/-> ⊢ (ip (YY n)) (YY m) = if m = n then 1 else 0 -/ simp [YY,YPo h,h.ne']
def res (f:Sm):Sm:=f-∑m,ip f (YY m)•YY m
lemma reso (f m):ip (res f) (YY m)=0:=by simp [res,YYo]
lemma resB (B:Sm→ₗ[ℝ]Sm→ₗ[ℝ]ℝ) (c:∀f g,B f g=B g f) (l:Fin 9→ℝ) (h:∀f m,B f (YY m)=l m*ip f (YY m)) (f):B (res f) (res f)=B f f-∑m,l m*ip f (YY m)^2:=by
  have e g:B g (res f)=B g f-∑m,ip f (YY m)*(l m*ip g (YY m)):=by simp [res,h]
  rw [e,c _ f,e];/-> ⊢ (B f) f - ∑ m, (ip f) (YY m) * (l m * (ip f) (YY m)) - ∑ m, (ip f) (YY m) * (l m * (ip (res f)) (YY m)) = … -/ simp [reso,sq,mul_left_comm]
lemma bess (f):∑m,ip f (YY m)^2≤ ip f f:=by simpa [resB ip ipc 1 (by simp)] using ipp (res f)
lemma angu (f) {w u:ℝ} (a:0≤ w) (b:0≤6*w+u):∑m,(w*lam (Yl m)/2+u)*ip f (YY m)^2≤ w/2*En f f+u*ip f f:=by
  have h:=poin (res f) (YPs _ fun m=>by simpa [YY,(sqrt_pos.2 (YPp m)).ne'] using reso f m)
  --> h : 12 * (ip (res f)) (res f) ≤ (En (res f)) (res f)
  rw [resB ip ipc 1 (by simp),resB En Enc (fun m=>lam (Yl m)) (fun f m=>by simp [YY,YPe m f];ring)] at h
  --> h : 12 * ((ip f) f - ∑ m, 1 m * (ip f) (YY m) ^ 2) ≤ (En f) f - ∑ m, lam (Yl m) * (ip f) (YY m) ^ 2
  simp only [Pi.one_apply,one_mul] at h
  --> h : 12 * ((ip f) f - ∑ x, (ip f) (YY x) ^ 2) ≤ (En f) f - ∑ m, lam (Yl m) * (ip f) (YY m) ^ 2
  simp only [mul_div_right_comm w,add_mul,sum_add_distrib,mul_assoc,←mul_sum]
  --> ⊢ w / 2 * ∑ i, lam (Yl i) * (ip f) (YY i) ^ 2 + u * ∑ i, (ip f) (YY i) ^ 2 ≤ w / 2 * (En f) f + u * (ip f) f
  nlinarith [mul_le_mul_of_nonneg_left h a,mul_le_mul_of_nonneg_left (bess f) b]
lemma radi (f:Space→ℝ) (h:ContDiff ℝ (⊤:ℕ∞) f) (R:Space):∃u v:Fin 9→ℝ→ℝ,(∀m r,HasDerivAt (u m) (v m r) r)∧(∀m,Continuous (v m))∧(∀m r,∫x,f (R+r•x.1)*(YY m).1 x ∂sm=u m r)∧∀r w U:ℝ,0≤ w→0≤6*w+r^2*U→
    ∑m,(w/2*r^2*v m r^2+(w*lam (Yl m)/2+r^2*U)*u m r^2)≤ r^2*∫x,(w*(∑k,pd f k (R+r•x.1)^2/2)+U*f (R+r•x.1)^2) ∂sm:=by
  have d:=h.fderiv_right (m:=(⊤:ℕ∞)) (by simp)
  --> d : ContDiff ℝ (↑⊤) (fderiv ℝ f)
  have dc:=d.continuous
  --> dc : Continuous (fderiv ℝ f)
  have hc:=h.continuous
  --> hc : Continuous f
  have D x:=(h.differentiable (by simp) x).hasFDerivAt
  --> D : ∀ (x : Space), HasFDerivAt f (fderiv ℝ f x) x
  let F (r:ℝ):Sm:=⟨fun x=>f (R+r•x),show ContDiff ℝ (⊤:ℕ∞) _ by fun_prop⟩
  let G (r:ℝ):Sm:=⟨fun x=>fderiv ℝ f (R+r•x) x,(d.comp (by fun_prop)).clm_apply contDiff_id⟩
  have c m:Continuous (Function.uncurry fun (r:ℝ) (x:Sp)=>fderiv ℝ f (R+r•x.1) x.1*(YY m).1 x):=Continuous.mul (by fun_prop) ((Smc _).comp (by fun_prop))
  refine ⟨fun m r=>ip (F r) (YY m),fun m r=>ip (G r) (YY m),fun m=>sder (fun t=>((Smc _).mul (Smc _)).comp continuous_subtype_val) (c m) fun t x=>?_,fun m=>?_,fun _ _=>rfl,fun r w U a b=>?_⟩
  --> m : Fin 9;  t : ℝ;  x : ↑Sp
  --> ⊢ HasDerivAt (fun x_1 => ↑(F x_1) ↑x * ↑(YY m) ↑x) (↑(G t) ↑x * ↑(YY m) ↑x) t
  · exact ((D _).comp_hasDerivAt t (f:=fun t:ℝ=>R+t•x.1) (by simpa using ((hasDerivAt_id t).smul_const x.1))).mul_const _
  --> m : Fin 9  ⊢ Continuous ((fun m r => (ip (G r)) (YY m)) m)
  · simpa [ip,G] using continuous_parametric_integral_of_continuous (μ:=sm) (c m) isCompact_univ
  --> r w U : ℝ;  a : 0 ≤ w;  b : 0 ≤ 6 * w + r ^ 2 * U
  --> ⊢ ∑ m, (w / 2 * r ^ 2 * (fun m r => (ip (G r)) (YY m)) m r ^ 2 + (w * lam (Yl m) / 2 + r ^ 2 * U) * (fun m r => (ip (F r)) (YY m)) m r ^ 2) ≤ …
  have p k x:pd (F r).1 k x=r*pd f k (R+r•x):=by
    have:HasFDerivAt (F r).1 _ x:=(D _).comp x (((hasFDerivAt_id (𝕜:=ℝ) x).const_smul r).const_add R)
    --> this : HasFDerivAt (↑(F r)) (fderiv ℝ f (R + r • x) ∘SL (r • ContinuousLinearMap.id ℝ Space)) x
    rw [pd,this.fderiv];/-> ⊢ (fderiv ℝ f (R + r • x) ∘SL (r • ContinuousLinearMap.id ℝ Space)) (EuclideanSpace.single k 1) = r * pd f k (R + r • x) -/ simp [pd]
  have q x:(G r).1 x=∑k,x k*pd f k (R+r•x):=by
    have:x=∑k,x k•EuclideanSpace.single k (1:ℝ):=by ext i;/-> i : Fin 3  ⊢ x.ofLp i = (∑ k, x.ofLp k • EuclideanSpace.single k 1).ofLp i -/ fin_cases i <;> simp [Fin.sum_univ_three]
    simpa [G,pd] using congrArg (fderiv ℝ f (R+r•x)) this
  have H:=((((ipH (G r) (G r)).mul (w/2*r^2)).add (((HI.sum univ fun k _=>ipH (LL k (F r)) (LL k (F r))).mul (w/2)).add ((ipH (F r) (F r)).mul (r^2*U)))).c (g:=fun x=>r^2*(w*(∑k,pd f k (R+r•x.1)^2/2)+U*f (R+r•x.1)^2)) (fun x=>by
    --> x : ↑Sp
    --> ⊢ w / 2 * r ^ 2 * (↑(G r) ↑x * ↑(G r) ↑x) + (w / 2 * ∑ i, ↑((LL i) (F r)) ↑x * ↑((LL i) (F r)) ↑x + r ^ 2 * U * (↑(F r) ↑x * ↑(F r) ↑x)) = r ^ 2 * (… + U * f (R + r • ↑x) ^ 2)
    simp only [LLe,p,q];simp [Fin.sum_univ_three,F]
    linear_combination (w/2*r^2*(pd f 0 (R+r•x.1)^2+pd f 1 (R+r•x.1)^2+pd f 2 (R+r•x.1)^2))*sp1 x) rfl).e
  --> H : ∫ (x : ↑Sp), r ^ 2 * (w * ∑ k, pd f k (R + r • ↑x) ^ 2 / 2 + U * f (R + r • ↑x) ^ 2) ∂sm = w / 2 * r ^ 2 * (ip (G r)) (G r) + (w / 2 * ∑ i, (ip ((LL i) (F r))) ((LL i) (F r)) + r ^ 2 * U * (ip (F r)) (F r))
  rw [←integral_const_mul,H,←Ene,sum_add_distrib,←mul_sum]
  --> ⊢ w / 2 * r ^ 2 * ∑ i, (fun m r => (ip (G r)) (YY m)) i r ^ 2 + ∑ x, (w * lam (Yl x) / 2 + r ^ 2 * U) * (fun m r => (ip (F r)) (YY m)) x r ^ 2 ≤ w / 2 * r ^ 2 * (ip (G r)) (G r) + (w / 2 * (En (F r)) (F r) + r ^ 2 * U * (ip (F r)) (F r))
  exact add_le_add (mul_le_mul_of_nonneg_left (bess _) (by positivity)) (angu _ a b)
lemma ii {f:ℝ→ℝ} (a b:ℝ) (h:Continuous f):HI (volume.restrict (Set.Ioc a b)) f (∫x in Set.Ioc a b,f x):=.of h.integrableOn_Ioc
lemma ftc {f g:ℝ→ℝ} {a b:ℝ} (l:a≤ b) (h:∀x,HasDerivAt f (g x) x) (c:Continuous g):HI (volume.restrict (Set.Ioc a b)) g (f b-f a) := …  -- left out, as it's much like another proof
abbrev cm (i:ℕ):Measure ℝ:=volume.restrict (Set.Ioc (rr i) (rr (i+1)))
lemma rr0 (i):0≤ rr i:=by unfold rr;positivity
lemma ww0 (a i):0≤ ww a i:=by unfold ww;/-> ⊢ 0 ≤ ↑(wn a i) / 1000000 -/ positivity
lemma moH {i} (h:rr i< rr (i+1)) (k):HI (cm i) (fun r=>(r-rr i)^k) (mo i k):=
  (ftc h.le (fun x=>(((hasDerivAt_id' x).sub_const (rr i)).fun_pow (k+1)).div_const ((k:ℝ)+1)) (by fun_prop)).c (fun x=>by simp;field_simp) (by simp [mo])
lemma m2H {i} (h:rr i< rr (i+1)) (k):HI (cm i) (fun r=>r^2*(r-rr i)^k) (m2 i k):=
  ((((moH h k).mul (rr i^2)).add ((moH h (k+1)).mul (2*rr i))).add (moH h (k+2))).c (fun x=>by generalize e:x-rr i=y;rw [show x=y+rr i by linarith];ring) rfl
def qq (a l i:ℕ) (r:ℝ):ℝ:=∑k∈range 4,qc a l i k*(r-rr i)^k
lemma qqm (a l) {i r} (h:r∈Set.Ioc (rr i) (rr (i+1))):qm a l i≤ qq a l i r:=by
  rw [qq,sum_range_succ',qm,sub_eq_neg_add,←sum_neg_distrib];refine add_le_add (sum_le_sum fun k _=>?_) (by simp)
  --> k : ℕ;  x✝ : k ∈ range 3
  --> ⊢ -(|qc a l i (k + 1)| * (rr (i + 1) - rr i) ^ (k + 1)) ≤ qc a l i (k + 1) * (r - rr i) ^ (k + 1)
  apply neg_le_of_abs_le;have:=sub_pos.2 h.1;rw [abs_mul,abs_pow,abs_of_pos this];gcongr;/-> this : 0 < r - rr i  ⊢ r ≤ rr (i + 1) -/ exact h.2
lemma cellb (a l i) (h:rr i< rr (i+1)) (L:0<La a l i) {f g:ℝ→ℝ} (d:∀r,HasDerivAt f (g r) r) (c:Continuous g) (z:ℕ→ℝ) (r00:rr 0=0) (z0:z 0=f (rr (max i 1))) (z1:z 1=f (rr (i+1))):
    ∑p∈range 3,∑q∈range 3,z p*z q*cf a l i p q≤(∫r,ww a i/2*r^2*g r^2+qq a l i r*f r^2 ∂cm i)+2*z 2*∫r,r^2*f r ∂cm i:=by
  have fc:Continuous f:=continuous_iff_continuousAt.2 fun r=>(d r).continuousAt
  have dp:=sub_pos.2 h
  --> dp : 0 < rr (i + 1) - rr i
  let s:=∑p∈range 3,z p*uc i p 1
  let u (r:ℝ):=z 0+s*(r-rr i)
  let k:=rr (i+1)^2/(2*(rr (i+1)-rr i)^2)
  let C (m:ℕ):=∑p∈range 3,z p*rc a l i p m
  let U (m:ℕ):=∑p∈range 3,z p*uc i p m
  have U0:U 0=z 0:=by simp [U,sum_range_succ,uc]
  have U1:U 1=s:=rfl
  let R (r:ℝ):=qq a l i r*u r+z 2*r^2
  have Re r:R r=∑m∈range 5,C m*(r-rr i)^m:=by simp [R,C,u,s,qq,sum_range_succ,rc,uc,tc];ring
  have H1:HI (cm i) (fun r=>R r^2) _:=(HI.sum (range 5) fun m _=>HI.sum (range 5) fun n _=>(moH h (m+n)).mul (C m*C n)).c (fun r=>by rw [Re,sq,sum_mul_sum];sc m x;sc n x;rw [pow_add];ring) rfl
  --> H1 : HI (cm i) (fun r => R r ^ 2) (∑ i_1 ∈ range 5, ∑ i_2 ∈ range 5, C i_1 * C i_2 * mo i (i_1 + i_2))
  have H2:HI (cm i) (fun r=>qq a l i r*u r^2) _:=(HI.sum (range 4) fun k _=>HI.sum (range 2) fun m _=>HI.sum (range 2) fun n _=>(moH h (k+m+n)).mul (qc a l i k*U m*U n)).c (fun r=>by simp only [qq,u,sum_range_succ,sum_range_zero,U0,U1];ring) rfl
  --> H2 : HI (cm i) (fun r => qq a l i r * u r ^ 2) (∑ i_1 ∈ range 4, ∑ i_2 ∈ range 2, ∑ i_3 ∈ range 2, qc a l i i_1 * U i_2 * U i_3 * mo i (i_1 + i_2 + i_3))
  have H3:HI (cm i) (fun r=>r^2*u r) _:=(HI.sum (range 2) fun m _=>(m2H h m).mul (U m)).c (fun r=>by simp only [u,sum_range_succ,sum_range_zero,U0,U1];ring) rfl
  --> H3 : HI (cm i) (fun r => r ^ 2 * u r) (∑ i_1 ∈ range 2, U i_1 * m2 i i_1)
  have ua:rr i*(f (rr i)-u (rr i))=0:=by rcases i with _|i <;> simp [u,z0,r00]
  have ps:pen i*s=0:=by
    rcases i with _|i
    --> h : rr 0 < rr (0 + 1);  L : 0 < La a l 0;  z0 : z 0 = f (rr (max 0 1));  z1 : z 1 = f (rr (0 + 1))
    --> dp : 0 < rr (0 + 1) - rr 0;  Re : ∀ (r : ℝ), R r = ∑ m ∈ range 5, C m * (r - rr 0) ^ m
    --> H1 : HI (cm 0) (fun r => R r ^ 2) (∑ i ∈ range 5, ∑ i_1 ∈ range 5, C i * C i_1 * mo 0 (i + i_1))
    --> H2 : HI (cm 0) (fun r => qq a l 0 r * u r ^ 2) (∑ i ∈ range 4, ∑ i_1 ∈ range 2, ∑ i_2 ∈ range 2, qc a l 0 i * U i_1 * U i_2 * mo 0 (i + i_1 + i_2))
    --> H3 : HI (cm 0) (fun r => r ^ 2 * u r) (∑ i ∈ range 2, U i * m2 0 i)
    --> ua : rr 0 * (f (rr 0) - u (rr 0)) = 0  ⊢ pen 0 * s = 0
    · apply mul_eq_zero_of_right;simp [s,sum_range_succ,uc,z0,z1];/-> ⊢ f (rr 1) * (-1 / (rr 1 - rr 0)) + f (rr 1) * (rr 1 - rr 0)⁻¹ = 0 -/ ring
    --> h : rr (i + 1) < rr (i + 1 + 1);  L : 0 < La a l (i + 1);  z0 : z 0 = f (rr (max (i + 1) 1))
    --> z1 : z 1 = f (rr (i + 1 + 1));  dp : 0 < rr (i + 1 + 1) - rr (i + 1)
    --> Re : ∀ (r : ℝ), R r = ∑ m ∈ range 5, C m * (r - rr (i + 1)) ^ m
    --> H1 : HI (cm (i + 1)) (fun r => R r ^ 2) (∑ i_1 ∈ range 5, ∑ i_2 ∈ range 5, C i_1 * C i_2 * mo (i + 1) (i_1 + i_2))
    --> H2 : HI (cm (i + 1)) (fun r => qq a l (i + 1) r * u r ^ 2) (∑ i_1 ∈ range 4, ∑ i_2 ∈ range 2, ∑ i_3 ∈ range 2, qc a l (i + 1) i_1 * U i_2 * U i_3 * mo (i + 1) (i_1 + i_2 + i_3))
    --> H3 : HI (cm (i + 1)) (fun r => r ^ 2 * u r) (∑ i_1 ∈ range 2, U i_1 * m2 (i + 1) i_1)
    --> ua : rr (i + 1) * (f (rr (i + 1)) - u (rr (i + 1))) = 0  ⊢ pen (i + 1) * s = 0
    · simp [pen]
  have ub:u (rr (i+1))=f (rr (i+1)):=by simp [u,s,sum_range_succ,uc,←z1];field_simp;/-> ⊢ z 0 + (-z 0 + z 1) = z 1 -/ ring
  have H4:=ftc h.le (f:=fun r=>ww a i*s*(rr (i+1)*(rr i*(f r-u r)))+ww a i/4*(-k)*((r-rr i)*(f r-u r)^2)) (g:=fun r=>ww a i*s*(rr (i+1)*(rr i*(g r-s)))+ww a i/4*(-k)*((f r-u r)^2+2*(r-rr i)*(f r-u r)*(g r-s))) (fun r=>by
    --> r : ℝ
    --> ⊢ HasDerivAt (fun r => ww a i * s * (rr (i + 1) * (rr i * (f r - u r))) + ww a i / 4 * -k * ((r - rr i) * (f r - u r) ^ 2)) (ww a i * s * (rr (i + 1) * (rr i * (g r - s))) + ww a i / 4 * -k * ((f r - u r) ^ 2 + 2 * (r - rr i) * (f r - u r) * (g r - s))) r
    have x:=(hasDerivAt_id' r).sub_const (rr i)
    --> x : HasDerivAt (fun x => x - rr i) 1 r
    have e:=(d r).fun_sub ((x.const_mul s).const_add (z 0))
    --> e : HasDerivAt (fun i_1 => f i_1 - (z 0 + s * (i_1 - rr i))) (g r - s * 1) r
    exact ((((e.const_mul (rr i)).const_mul (rr (i+1))).const_mul (ww a i*s)).fun_add ((x.fun_mul (e.fun_pow 2)).const_mul (ww a i/4*(-k)))).congr_deriv (by simp only [u];push_cast;ring)) (by fun_prop)
  simp only [ua,ub,sub_self] at H4
  --> H4 : HI (volume.restrict (Set.Ioc (rr i) (rr (i + 1)))) (fun r => ww a i * s * (rr (i + 1) * (rr i * (g r - s))) + ww a i / 4 * -k * ((f r - u r) ^ 2 + 2 * (r - rr i) * (f r - u r) * (g r - s))) (ww a i * s * (rr (i + 1) * (rr i * 0)) + ww a i / 4 * -k * ((rr (i + 1) - rr i) * 0 ^ 2) - (ww a i * s * (rr (i + 1) * 0) + ww a i / 4 * -k * (0 * (f (rr i) - u (rr i)) ^ 2)))
  refine le_trans (le_of_eq ?_) ((((((((m2H h 0).sub ((moH h 0).mul (2*(rr (i+1)-rr i)^2))).mul (ww a i/2*s^2)).add H2).add (H3.mul (2*z 2))).sub (H1.mul (La a l i)⁻¹)).add H4).lea ((ii _ _ (by unfold qq;fun_prop)).add ((ii _ _ (by fun_prop)).mul _)) ?_)
  · linear_combination (norm:=skip) (ww a i/2*s)*ps
    simp only [cf,C,U,s,sum_range_succ,sum_range_zero];norm_num [tc];ring
  --> ⊢ ∀ᵐ (x : ℝ) ∂cm i, ww a i / 2 * s ^ 2 * (x ^ 2 * (x - rr i) ^ 0 - 2 * (rr (i + 1) - rr i) ^ 2 * (x - rr i) ^ 0) + qq a l i x * u x ^ 2 + 2 * z 2 * (x ^ 2 * u x) - (La a l i)⁻¹ * R x ^ 2 + (ww a i * s * (rr (i + 1) * (rr i * (g x - s))) + ww a i / 4 * -k * ((f x - u x) ^ 2 + 2 * (x - rr i) * (f x - u x) * (g x - s))) ≤ ww a i / 2 * x ^ 2 * g x ^ 2 + qq a l i x * f x ^ 2 + 2 * z 2 * (x ^ 2 * f x)
  filter_upwards [ae_restrict_mem measurableSet_Ioc] with r hr
  --> r : ℝ;  hr : r ∈ Set.Ioc (rr i) (rr (i + 1))
  --> ⊢ ww a i / 2 * s ^ 2 * (r ^ 2 * (r - rr i) ^ 0 - 2 * (rr (i + 1) - rr i) ^ 2 * (r - rr i) ^ 0) + qq a l i r * u r ^ 2 + 2 * z 2 * (r ^ 2 * u r) - (La a l i)⁻¹ * R r ^ 2 + (ww a i * s * (rr (i + 1) * (rr i * (g r - s))) + ww a i / 4 * -k * ((f r - u r) ^ 2 + 2 * (r - rr i) * (f r - u r) * (g r - s))) ≤ ww a i / 2 * r ^ 2 * g r ^ 2 + qq a l i r * f r ^ 2 + 2 * z 2 * (r ^ 2 * f r)
  have r0:0< r:=(rr0 i).trans_lt hr.1
  have kb:2*k*(r-rr i)^2≤ r^2:=by
    have:(rr (i+1)*(r-rr i))^2≤((rr (i+1)-rr i)*r)^2:=pow_le_pow_left₀ (mul_nonneg (rr0 _) (sub_pos.2 hr.1).le) (by nlinarith only [rr0 i,hr.2]) 2
    simp only [k];field_simp;/-> ⊢ rr (i + 1) ^ 2 * (r - rr i) ^ 2 ≤ (rr (i + 1) - rr i) ^ 2 * r ^ 2 -/ linarith only [this]
  have k0:0≤ k:=by positivity
  have Le:La a l i=ww a i*k/8+qm a l i:=by simp only [La,k];/-> ⊢ ww a i / 4 * (rr (i + 1) ^ 2 / (4 * (rr (i + 1) - rr i) ^ 2)) + qm a l i = ww a i * (rr (i + 1) ^ 2 / (2 * (rr (i + 1) - rr i) ^ 2)) / 8 + qm a l i -/ field_simp <;> ring
  have X:0≤ r^2*(g r-s)^2/4+s*(r^2-rr i*rr (i+1))*(g r-s)+s^2*(rr (i+1)-rr i)^2:=by
    have:(r^2-rr i*rr (i+1))^2≤(r*(rr (i+1)-rr i))^2:=sq_le_sq' (by linarith only [mul_nonneg (sub_pos.2 hr.1).le (add_nonneg r0.le (rr0 (i+1)))]) (by linarith only [mul_nonneg (sub_nonneg.2 hr.2) (add_nonneg r0.le (rr0 i))])
    refine nonneg_of_mul_nonneg_right ?_ (pow_pos r0 2)
    --> ⊢ 0 ≤ r ^ 2 * (… + s ^ 2 * (rr (i + 1) - rr i) ^ 2)
    linarith only [sq_nonneg (r^2*(g r-s)/2+s*(r^2-rr i*rr (i+1))),mul_le_mul_of_nonneg_left this (sq_nonneg s)]
  obtain ⟨e,he⟩:∃e,f r=u r+e:=⟨f r-u r,by ring⟩
  have A:0≤ r^2*(g r-s)^2+2*k*(r-rr i)*e*(g r-s)-k/2*e^2+k*e^2:=by
    refine nonneg_of_mul_nonneg_right ?_ (pow_pos r0 2)
    --> ⊢ 0 ≤ r ^ 2 * (r ^ 2 * (g r - s) ^ 2 + 2 * k * (r - rr i) * e * (g r - s) - k / 2 * e ^ 2 + k * e ^ 2)
    linarith only [sq_nonneg (r^2*(g r-s)+k*(r-rr i)*e),mul_le_mul_of_nonneg_left kb (mul_nonneg k0 (sq_nonneg e))]
  have B:0≤La a l i*e^2+2*R r*e+(La a l i)⁻¹*R r^2:=by
    have:0≤(La a l i*e+R r)^2/La a l i:=by positivity
    refine this.trans_eq ?_;field_simp;/-> ⊢ (La a l i * e + R r) ^ 2 = La a l i * e * (La a l i * e + R r * 2) + R r ^ 2 -/ ring
  generalize (La a l i)⁻¹*R r^2=y at B ⊢
  --> y : ℝ;  B : 0 ≤ La a l i * e ^ 2 + 2 * R r * e + y
  --> ⊢ ww a i / 2 * s ^ 2 * (r ^ 2 * (r - rr i) ^ 0 - 2 * (rr (i + 1) - rr i) ^ 2 * (r - rr i) ^ 0) + qq a l i r * u r ^ 2 + 2 * z 2 * (r ^ 2 * u r) - y + (ww a i * s * (rr (i + 1) * (rr i * (g r - s))) + ww a i / 4 * -k * ((f r - u r) ^ 2 + 2 * (r - rr i) * (f r - u r) * (g r - s))) ≤ ww a i / 2 * r ^ 2 * g r ^ 2 + qq a l i r * f r ^ 2 + 2 * z 2 * (r ^ 2 * f r)
  rw [Le] at B;simp only [R] at B;rw [he]
  --> B : 0 ≤ (ww a i * k / 8 + qm a l i) * e ^ 2 + 2 * (qq a l i r * u r + z 2 * r ^ 2) * e + y
  --> ⊢ … + (… + ww a i / 4 * -k * ((u r + e - u r) ^ 2 + 2 * (r - rr i) * (u r + e - u r) * (g r - s))) ≤ ww a i / 2 * r ^ 2 * g r ^ 2 + qq a l i r * (u r + e) ^ 2 + 2 * z 2 * (r ^ 2 * (u r + e))
  linarith only [B,mul_nonneg (ww0 a i) X,mul_nonneg (ww0 a i) A,mul_le_mul_of_nonneg_right (qqm a l hr) (sq_nonneg e)]
lemma shf (n) (x A B:ℕ→ℝ):∑m∈range (n+1),x m*((if m< n then A m else 0)+(if 0< m then B (m-1) else 0))=∑i∈range n,(x i*A i+x (i+1)*B i):=by
  simp only [mul_add,sum_add_distrib];rw [sum_range_succ,sum_range_succ'];congr 1
  --> ⊢ ((∑ x_1 ∈ range n, x x_1 * if x_1 < n then A x_1 else 0) + x n * if n < n then A n else 0) = ∑ x_1 ∈ range n, x x_1 * A x_1
  · simp only [lt_irrefl,if_false,mul_zero,add_zero];sc i h;/-> i : ℕ;  h : i ∈ range n  ⊢ (x i * if i < n then A i else 0) = x i * A i -/ rw [if_pos (mem_range.1 h)]
  --> ⊢ ((∑ k ∈ range n, x (k + 1) * if 0 < k + 1 then B (k + 1 - 1) else 0) + x 0 * if 0 < 0 then B (0 - 1) else 0) = ∑ x_1 ∈ range n, x (x_1 + 1) * B x_1
  · simp
lemma oned (r00:rr 0=0) (a l) (h:∀i<1728,rr i< rr (i+1)) (L:∀i<1728,0<La a l i) (P:psd 1729 (mat a l)) {f g:ℝ→ℝ} (d:∀r,HasDerivAt f (g r) r) (c:Continuous g):
    0≤(∑i∈range 1728,∫r,ww a i/2*r^2*g r^2+qq a l i r*f r^2 ∂cm i)+∑j∈range 3,(∑i∈range 1728,FF a l j i*∫r,r^2*f r ∂cm i)^2:=by
  let x (i:ℕ):=f (rr (max i 1))
  let y (j:ℕ):=∑n∈range 1729,x n*BB a l j n
  let t (i:ℕ):=∑j∈range 3,FF a l j i*y j
  let z (i p:ℕ):=if p=0 then x i else if p=1 then x (i+1) else t i
  have H:=sum_le_sum (s:=range 1728) fun i k=>cellb a l i (h i (mem_range.1 k)) (L i (mem_range.1 k)) d c (z i) r00 rfl (by simp [z,x])
  --> H : ∑ i ∈ range 1728, ∑ p ∈ range 3, ∑ q ∈ range 3, z i p * z i q * cf a l i p q ≤ ∑ i ∈ range 1728, (∫ (r : ℝ), ww a i / 2 * r ^ 2 * g r ^ 2 + qq a l i r * f r ^ 2 ∂cm i + 2 * z i 2 * ∫ (r : ℝ), r ^ 2 * f r ∂cm i)
  let w (p i:ℕ):=∑n∈range 1729,row a l i p n*x n
  let G (j:ℕ):=∑n∈range 1729,x n*G2 a l j n
  let γ (j i:ℕ):=x i*((cf a l i 0 2+cf a l i 2 0)*FF a l j i)+x (i+1)*((cf a l i 1 2+cf a l i 2 1)*FF a l j i)+cf a l i 2 2*FF a l j i*t i
  have s3 (f:ℕ→ℝ):∑j∈range 3,f j=f 0+f 1+f 2:=by simp [sum_range_succ]
  have Ge j:G j=∑i∈range 1728,γ j i-y j:=by
    have:∑i∈range 1728,cf a l i 2 2*FF a l j i*t i=∑k∈range 3,HH a l j k*y k:=by
      simp only [t,s3,HH,sum_mul,←sum_add_distrib];sc i k;/-> i : ℕ;  k : i ∈ range 1728  ⊢ cf a l i 2 2 * FF a l j i * (FF a l 0 i * y 0 + FF a l 1 i * y 1 + FF a l 2 i * y 2) = cf a l i 2 2 * FF a l j i * FF a l 0 i * y 0 + cf a l i 2 2 * FF a l j i * FF a l 1 i * y 1 + cf a l i 2 2 * FF a l j i * FF a l 2 i * y 2 -/ ring
    simp only [γ];rw [sum_add_distrib,←shf,this]
    --> ⊢ G j = ∑ m ∈ range (1728 + 1), x m * ((if m < 1728 then (cf a l m 0 2 + cf a l m 2 0) * FF a l j m else 0) + if 0 < m then (cf a l (m - 1) 1 2 + cf a l (m - 1) 2 1) * FF a l j (m - 1) else 0) + ∑ k ∈ range 3, HH a l j k * y k - y j
    simp only [G,G2,GG,s3,y,mul_sum,Nat.reduceAdd,←sum_add_distrib,←sum_sub_distrib];sc n k;/-> n : ℕ;  k : n ∈ range 1729  ⊢ (long) -/ ring
  have Q:0≤∑i∈range 1728,(x i*w 0 i+x (i+1)*w 1 i)+∑j∈range 3,y j*G j:=by
    refine (P x).trans_eq ?_
    --> ⊢ ∑ i ∈ range 1729, ∑ j ∈ range 1729, x i * mat a l i j * x j = …
    rw [←shf];simp only [s3,y,sum_mul,Nat.reduceAdd,←sum_add_distrib];sc m k
    --> m : ℕ;  k : m ∈ range 1729
    --> ⊢ ∑ j ∈ range 1729, x m * mat a l m j * x j = x m * ((if m < 1728 then w 0 m else 0) + if 0 < m then w 1 (m - 1) else 0) + (x m * BB a l 0 m * G 0 + x m * BB a l 1 m * G 1 + x m * BB a l 2 m * G 2)
    simp only [mat,s3,w,G];split_ifs <;> simp only [zero_add,add_zero,mul_zero,mul_sum,←sum_add_distrib] <;> (sc n k;ring)
  have E:∑i∈range 1728,∑p∈range 3,∑q∈range 3,z i p*z i q*cf a l i p q=∑i∈range 1728,(x i*w 0 i+x (i+1)*w 1 i)+∑j∈range 3,y j*∑i∈range 1728,γ j i:=by
    simp only [s3,mul_sum,←sum_add_distrib];sc i k
    --> i : ℕ;  k : i ∈ range 1728
    --> ⊢ z i 0 * z i 0 * cf a l i 0 0 + z i 0 * z i 1 * cf a l i 0 1 + z i 0 * z i 2 * cf a l i 0 2 + (z i 1 * z i 0 * cf a l i 1 0 + z i 1 * z i 1 * cf a l i 1 1 + z i 1 * z i 2 * cf a l i 1 2) + (z i 2 * z i 0 * cf a l i 2 0 + z i 2 * z i 1 * cf a l i 2 1 + z i 2 * z i 2 * cf a l i 2 2) = x i * w 0 i + x (i + 1) * w 1 i + (y 0 * γ 0 i + y 1 * γ 1 i + y 2 * γ 2 i)
    obtain ⟨u,v⟩:i∈range 1729∧i+1∈range 1729:=by simp only [mem_range] at k ⊢;/-> k : i < 1728  ⊢ i < 1729 ∧ i + 1 < 1729 -/ omega
    simp only [w,row,add_mul,ite_mul,zero_mul,sum_add_distrib,sum_ite_eq',u,v,if_true];simp [z,γ,t,s3];ring
  have F (I:ℕ→ℝ):∑i∈range 1728,2*z i 2*I i=∑j∈range 3,2*y j*∑i∈range 1728,FF a l j i*I i:=by
    simp only [s3,mul_sum,←sum_add_distrib];sc i k;simp [z,t,s3];/-> i : ℕ;  k : i ∈ range 1728  ⊢ 2 * (FF a l 0 i * y 0 + FF a l 1 i * y 1 + FF a l 2 i * y 2) * I i = 2 * y 0 * (FF a l 0 i * I i) + 2 * y 1 * (FF a l 1 i * I i) + 2 * y 2 * (FF a l 2 i * I i) -/ ring
  rw [E] at H
  --> H : ∑ i ∈ range 1728, (x i * w 0 i + x (i + 1) * w 1 i) + ∑ j ∈ range 3, y j * ∑ i ∈ range 1728, γ j i ≤ …
  conv_rhs at H=>rw [sum_add_distrib,F]
  --> H : … ≤ ∑ x ∈ range 1728, ∫ (r : ℝ), ww a x / 2 * r ^ 2 * g r ^ 2 + qq a l x r * f r ^ 2 ∂cm x + ∑ j ∈ range 3, 2 * y j * ∑ i ∈ range 1728, FF a l j i * ∫ (r : ℝ), r ^ 2 * f r ∂cm i
  simp only [Ge,s3] at H Q ⊢
  --> H : … + (y 0 * ∑ i ∈ range 1728, γ 0 i + y 1 * ∑ i ∈ range 1728, γ 1 i + y 2 * ∑ i ∈ range 1728, γ 2 i) ≤ … + (2 * y 0 * ∑ i ∈ range 1728, FF a l 0 i * ∫ (r : ℝ), r ^ 2 * f r ∂cm i + 2 * y 1 * ∑ i ∈ range 1728, FF a l 1 i * ∫ (r : ℝ), r ^ 2 * f r ∂cm i + 2 * y 2 * ∑ i ∈ range 1728, FF a l 2 i * ∫ (r : ℝ), r ^ 2 * f r ∂cm i)
  --> Q : 0 ≤ … + (y 0 * (∑ i ∈ range 1728, γ 0 i - y 0) + y 1 * (∑ i ∈ range 1728, γ 1 i - y 1) + y 2 * (∑ i ∈ range 1728, γ 2 i - y 2))
  --> ⊢ 0 ≤ … + ((∑ i ∈ range 1728, FF a l 0 i * ∫ (r : ℝ), r ^ 2 * f r ∂cm i) ^ 2 + (∑ i ∈ range 1728, FF a l 1 i * ∫ (r : ℝ), r ^ 2 * f r ∂cm i) ^ 2 + (∑ i ∈ range 1728, FF a l 2 i * ∫ (r : ℝ), r ^ 2 * f r ∂cm i) ^ 2)
  have q j:=sq_nonneg (y j-∑i∈range 1728,FF a l j i*∫r,r^2*f r ∂cm i)
  --> q : ∀ (j : ℕ), 0 ≤ (y j - ∑ i ∈ range 1728, FF a l j i * ∫ (r : ℝ), r ^ 2 * f r ∂cm i) ^ 2
  linarith only [H,Q,q 0,q 1,q 2]
section
variable {α:Type*} [NormedAddCommGroup α] [MeasurableSpace α] [BorelSpace α] {f g:α→ℝ}
structure BC (f:α→ℝ):Prop where
  m:Measurable f
  b:∃B,∀x,‖f x‖≤B
  c:HasCompactSupport f
lemma BC.of (a:Continuous f) (b:HasCompactSupport f):BC f:=⟨a.measurable,a.bounded_above_of_compact_support b,b⟩
lemma BC.i (h:BC f) {μ:Measure α} [IsFiniteMeasureOnCompacts μ]:Integrable f μ:=by
  obtain ⟨B,b⟩:=h.b
  --> B : ℝ;  b : ∀ (x : α), ‖f x‖ ≤ B
  exact (integrableOn_iff_integrable_of_support_subset (subset_tsupport f)).1 (Measure.integrableOn_of_bounded h.c.measure_lt_top.ne h.m.aestronglyMeasurable (.of_forall b))
lemma BC.mi (h:BC f) {μ:Measure α} (k:Integrable g μ):Integrable (fun x=>f x*g x) μ:=by
  obtain ⟨B,b⟩:=h.b;/-> B : ℝ;  b : ∀ (x : α), ‖f x‖ ≤ B -/ exact k.bdd_mul h.m.aestronglyMeasurable (.of_forall b)
end
section
open Function
variable {n:ℕ}
lemma slice (i:Fin (n+1)) {G:Cf (n+1)→ℝ} {v} (h:HI volume G v) (k:∀x,0≤∫y,G (update x i y)):0≤ v:=by
  have H:=h.mp (volume_preserving_piFinSuccAbove (fun _=>Space) i).symm
  --> H : HI volume (fun x => G ((MeasurableEquiv.piFinSuccAbove (fun x => Space) i).symm x)) v
  rw [←H.e,Measure.volume_eq_prod,integral_prod_symm _ H.i]
  --> ⊢ 0 ≤ ∫ (y : Fin n → Space) (x : Space), G ((MeasurableEquiv.piFinSuccAbove (fun x => Space) i).symm (x, y))
  refine integral_nonneg fun x=>?_
  --> x : Fin n → Space
  --> ⊢ 0 x ≤ ∫ (x_1 : Space), G ((MeasurableEquiv.piFinSuccAbove (fun x => Space) i).symm (x_1, x))
  simpa [Fin.insertNthEquiv] using k (i.insertNth 0 x)
lemma slice0 (i:Fin (n+1)) {G:Cf (n+1)→ℝ} {v} (h:HI volume G v) (k:∀x,∫y,G (update x i y)=0):v=0:=by
  have:=slice i h fun x=>(k x).ge
  --> this : 0 ≤ v
  have:=slice i (h.mul (-1)) fun x=>by rw [integral_const_mul,k,mul_zero]
  --> this : 0 ≤ -1 * v
  linarith
def av (f:Space→ℝ) (ψ:Cf n→ℝ) (i:Fin n) (x:Cf n):ℝ:=∫y,f y*ψ (update x i y)
def Pj (f:Space→ℝ) (ψ:Cf n→ℝ) (i:Fin n) (x:Cf n):ℝ:=f (x i)*av f ψ i x
lemma Pju (f) (ψ:Cf n→ℝ) (i x y):Pj f ψ i (update x i y)=f y*av f ψ i x:=by simp [Pj,av]
lemma Pjb {f} {ψ:Cf n→ℝ} (a:BC f) (b:BC ψ) (i):BC (Pj f ψ i):=by
  have am:=a.m;have bm:=b.m
  --> am : Measurable f;  bm : Measurable ψ
  obtain ⟨A,u⟩:=a.b;obtain ⟨B,v⟩:=b.b
  --> A : ℝ;  u : ∀ (x : Space), ‖f x‖ ≤ A;  B : ℝ;  v : ∀ (x : Cf n), ‖ψ x‖ ≤ B
  refine ⟨(am.comp (measurable_pi_apply i)).mul (StronglyMeasurable.integral_prod_right' (f:=fun p:Cf n×Space=>f p.2*ψ (update p.1 i p.2)) (Measurable.stronglyMeasurable (by fun_prop))).measurable,⟨A*∫y,‖f y‖*B,fun x=>?_⟩,.intro ((b.c.isCompact.prod a.c.isCompact).image (continuous_update i)) fun x h=>?_⟩
  --> x : Cf n  ⊢ ‖Pj f ψ i x‖ ≤ A * ∫ (y : Space), ‖f y‖ * B
  · exact norm_mul_le_of_le (u _) (norm_integral_le_of_norm_le (a.i.norm.mul_const B) (.of_forall fun y=>norm_mul_le_of_le le_rfl (v _)))
  --> x : Cf n;  h : x ∉ (fun f => update f.1 i f.2) '' tsupport ψ ×ˢ tsupport f  ⊢ Pj f ψ i x = 0
  · by_cases e:f (x i)=0
    --> e : f (x i) = 0
    · simp [Pj,e]
    --> e : ¬f (x i) = 0
    have z y:ψ (update x i y)=0:=by by_contra k;/-> k : ¬ψ (update x i y) = 0  ⊢ False -/ exact h ⟨(update x i y,x i),⟨subset_tsupport _ k,subset_tsupport _ e⟩,by simp⟩
    simp [Pj,av,z]
lemma PjH {f} {ψ:Cf n→ℝ} (a:BC f) (b:BC ψ) (i x):HI volume (fun y=>ψ (update x i y)*Pj f ψ i (update x i y)) (av f ψ i x^2):=by
  obtain ⟨B,v⟩:=b.b
  --> B : ℝ;  v : ∀ (x : Cf n), ‖ψ x‖ ≤ B
  have:HI volume (fun y=>f y*ψ (update x i y)) (av f ψ i x):=⟨a.i.mul_bdd (b.m.comp (measurable_update x)).aestronglyMeasurable (.of_forall fun _=>v _),rfl⟩
  exact (this.mul (av f ψ i x)).c (fun y=>by rw [Pju];ring) (by ring)
lemma pauli {f} {ψ:Cf (n+1)→ℝ} (a:BC f) (b:BC ψ) (p:Pauli 74 ψ) (o:HI volume (fun x=>ψ x^2) 1) {N} (hN:HI volume (fun x=>f x^2) N):∑i,∫x,ψ x*Pj f ψ i x≤2*N:=by
  let A i:=∫x,ψ x*Pj f ψ i x
  have H i:HI volume (fun x=>ψ x*Pj f ψ i x) (A i):=.of (b.mi (Pjb a b i).i)
  have K (i j:Fin (n+1)) (e:i.val<74↔j.val<74):HI volume (fun x=>Pj f ψ i x*Pj f ψ j x) (if i=j then N*A i else 0):=by
    have I:=HI.of (μ:=volume) ((Pjb a b i).mi (Pjb a b j).i)
    --> I : HI volume (fun x => Pj f ψ i x * Pj f ψ j x) (∫ (x : Cf (n + 1)), Pj f ψ i x * Pj f ψ j x)
    refine ⟨I.i,?_⟩;split_ifs with h
    --> h : i = j  ⊢ ∫ (x : Cf (n + 1)), Pj f ψ i x * Pj f ψ j x = N * A i
    · subst h;refine sub_eq_zero.1 (slice0 i (I.sub ((H i).mul N)) fun x=>?_)
      --> e : ↑i < 74 ↔ ↑i < 74
      --> I : HI volume (fun x => Pj f ψ i x * Pj f ψ i x) (∫ (x : Cf (n + 1)), Pj f ψ i x * Pj f ψ i x)
      --> x : Fin (n + 1) → Space
      --> ⊢ ∫ (y : Space), Pj f ψ i (update x i y) * Pj f ψ i (update x i y) - N * (ψ (update x i y) * Pj f ψ i (update x i y)) = 0
      exact (((hN.mul (av f ψ i x^2)).sub ((PjH a b i x).mul N)).c (fun y=>by simp only [Pju];ring) (by ring)).e
    --> h : ¬i = j  ⊢ ∫ (x : Cf (n + 1)), Pj f ψ i x * Pj f ψ j x = 0
    refine slice0 i I fun x=>?_
    --> x : Fin (n + 1) → Space  ⊢ ∫ (y : Space), Pj f ψ i (update x i y) * Pj f ψ j (update x i y) = 0
    let F y z:=f y*f z*ψ (update (update x i y) j z)
    obtain ⟨B,v⟩:=b.b
    --> B : ℝ;  v : ∀ (x : Cf (n + 1)), ‖ψ x‖ ≤ B
    have bm:=b.m
    --> bm : Measurable ψ
    have s:=integral_integral_swap (μ:=volume) (ν:=volume) (f:=F) ((a.i.mul_prod a.i).mul_bdd (g:=fun p:Space×Space=>ψ (update (update x i p.1) j p.2)) (Measurable.aestronglyMeasurable (by fun_prop)) (.of_forall fun _=>v _))
    --> s : ∫ (x : Space) (y : Space), F x y = ∫ (y : Space) (x : Space), F x y
    have t y z:F y z= -F z y:=by
      have:update (update x i y) j z=update (update x i z) j y∘Equiv.swap i j:=by funext l;simp only [comp,update_apply];/-> l : Fin (n + 1)  ⊢ (if l = j then z else if l = i then y else x l) = if (Equiv.swap i j) l = j then y else if (Equiv.swap i j) l = i then z else x ((Equiv.swap i j) l) -/ grind
      simp only [F];rw [this,p i j h e];/-> ⊢ f y * f z * -ψ (update (update x i z) j y) = -(f z * f y * ψ (update (update x i z) j y)) -/ ring
    have z:∫z,∫y,F y z= -∫z,∫y,F z y:=by simp only [←integral_neg,←t]
    trans av f ψ i x*f (x j)*∫y,∫z,F y z
    --> ⊢ … = av f ψ i x * f (x j) * ∫ (y : Space) (z : Space), F y z
    · rw [←integral_const_mul];congr 1;ext y;rw [Pju];simp only [F,mul_assoc,integral_const_mul,Pj,av,update_of_ne (Ne.symm h)];/-> y : Space  ⊢ f y * ((∫ (y : Space), f y * ψ (update x i y)) * (f (x j) * ∫ (y_1 : Space), f y_1 * ψ (update (update x i y) j y_1))) = (∫ (y : Space), f y * ψ (update x i y)) * (f (x j) * (f y * ∫ (a : Space), f a * ψ (update (update x i y) j a))) -/ ring
    --> ⊢ av f ψ i x * f (x j) * ∫ (y : Space) (z : Space), F y z = 0
    · apply mul_eq_zero_of_right;/-> ⊢ ∫ (y : Space) (z : Space), F y z = 0 -/ linarith
  have N0:0≤N:=hN.e ▸ integral_nonneg fun _=>sq_nonneg _
  have S (s:Finset (Fin (n+1))) (h:∀i∈s,∀j∈s,(i.val<74↔j.val<74)):∑i∈s,A i≤N:=by
    let c:=∑i∈s,A i
    have:HI volume (fun x=>(c*ψ x-∑i∈s,Pj f ψ i x)^2) (c*(N-c)):=(((o.mul (c^2)).sub ((HI.sum s fun i _=>H i).mul (2*c))).add (HI.sum s fun i u=>HI.sum s fun j v=>K i j (h i u j v))).c (fun x=>by simp only [←mul_sum,←sum_mul];ring) (by
      --> ⊢ (c ^ 2 * 1 - 2 * c * ∑ i ∈ s, A i + ∑ i ∈ s, ∑ i_1 ∈ s, if i = i_1 then N * A i else 0) = c * (N - c)
      simp +contextual only [sum_ite_eq,if_true];rw [←mul_sum];simp only [c];/-> ⊢ (∑ i ∈ s, A i) ^ 2 * 1 - (2 * ∑ i ∈ s, A i) * ∑ i ∈ s, A i + N * ∑ i ∈ s, A i = (∑ i ∈ s, A i) * (N - ∑ i ∈ s, A i) -/ ring)
    have:0≤ c*(N-c):=this.e ▸ integral_nonneg fun _=>sq_nonneg _
    change c≤N;by_contra! k;/-> k : N < c  ⊢ False -/ nlinarith
  rw [←sum_filter_add_sum_filter_not _ fun i:Fin (n+1)=>i.val<74,two_mul]
  --> ⊢ (∑ x with ↑x < 74, ∫ (x_1 : Cf (n + 1)), ψ x_1 * Pj f ψ x x_1) + ∑ x with ¬↑x < 74, ∫ (x_1 : Cf (n + 1)), ψ x_1 * Pj f ψ x x_1 ≤ N + N
  exact add_le_add (S _ (by simp only [mem_filter];tauto)) (S _ (by simp only [mem_filter];/-> ⊢ ∀ (i : Fin (n + 1)), i ∈ univ ∧ ¬↑i < 74 → ∀ (j : Fin (n + 1)), j ∈ univ ∧ ¬↑j < 74 → (↑i < 74 ↔ ↑j < 74) -/ tauto))
lemma gpos (x):0< ga 1 0 x:=by unfold ga;/-> ⊢ 0 < rexp (-‖0 - x‖ ^ 2 / 1) / √(π * 1) ^ 3 -/ positivity
lemma dom {α:Type*} [NormedAddCommGroup α] [MeasurableSpace α] [BorelSpace α] {μ:Measure α} {f g d:α→ℝ} (a:Continuous f) (b:HasCompactSupport f) (c:Continuous g) (p:∀x,0< g x) (h:Integrable (fun x=>g x/d x) μ):Integrable (fun x=>f x/d x) μ:=
  ((BC.of (f:=fun x=>f x*(g x)⁻¹) (a.mul (c.inv₀ fun x=>(p x).ne')) b.mul_right).mi h).congr (.of_forall fun x=>by have:=p x;dsimp only;/-> this : 0 < g x  ⊢ f x * (g x)⁻¹ * (g x / d x) = f x / d x -/ field_simp)
lemma domn {f d:Cf n→ℝ} (a:Continuous f) (b:HasCompactSupport f) (h:Integrable fun x:Cf n=>(∏i,ga 1 0 (x i))/d x):Integrable fun x=>f x/d x:=
  dom a b (continuous_finset_prod _ fun i _=>(gas _ _).continuous.comp (continuous_apply i)) (fun x=>prod_pos fun _ _=>gpos _) h
lemma dom1 {f:Cf n→ℝ} (a:Continuous f) (b:HasCompactSupport f) (i R):Integrable fun x=>f x/‖x i-R‖:=
  domn a b ((pi1 (fun _=>ga1 one_pos 0) i (gan one_pos 0 R)).c (fun x=>by rw [←mul_prod_erase _ _ (mem_univ i)];ring) rfl).i
lemma dom2 {f:Cf (n+2)→ℝ} (a:Continuous f) (b:HasCompactSupport f) (i j) (e:j≠i):Integrable fun x=>f x/‖x i-x j‖:=
  domn a b (pi2 (fun _=>ga1 one_pos 0) i j e (gad one_pos one_pos 0 0)).i
lemma aene:∀ᵐ x:Cf n,∀i j,j≠i→x i≠x j:=by
  simp only [ae_all_iff];intro i j h
  let T:Cf n→ₗ[ℝ]Space:=LinearMap.proj (R:=ℝ) (φ:=fun _=>Space) i-LinearMap.proj (R:=ℝ) (φ:=fun _=>Space) j
  refine measure_mono_null (fun x k=>by simpa [T,sub_eq_zero] using k) (Measure.addHaar_submodule volume (LinearMap.ker T) fun e=>?_)
  obtain ⟨y,k⟩:=exists_ne (0:Space)
  have:=Submodule.eq_top_iff'.1 e (Pi.single i y);simp [T,h,k] at this
lemma onsa (σ:GS) (x:Cf n) (h:∀i j,j≠i→x i≠x j) (s:Fin n→ℝ) (p:∀i,0< s i):∑i,(DD (gg (s i) (x i)) σ-ph (s i+s i) 0/2)-DD σ σ/2≤∑i,∑j∈Iio i,1/‖x i-x j‖:=by
  have a:=Dp (∑i,gg (s i) (x i)-σ)
  --> a : 0 ≤ (DD (∑ i, gg (s i) (x i) - σ)) (∑ i, gg (s i) (x i) - σ)
  rw [Ds] at a;simp only [map_sum,LinearMap.sum_apply] at a
  --> a : 0 ≤ ∑ x_1, ∑ d, (DD (gg (s d) (x d))) (gg (s x_1) (x x_1)) - 2 * ∑ d, (DD (gg (s d) (x d))) σ + (DD σ) σ
  rw [half _ fun _ _=>Dc _ _] at a
  --> a : 0 ≤ 2 * ∑ i, ∑ j < i, (DD (gg (s j) (x j))) (gg (s i) (x i)) + ∑ i, (DD (gg (s i) (x i))) (gg (s i) (x i)) - 2 * ∑ d, (DD (gg (s d) (x d))) σ + (DD σ) σ
  have b:∑i,∑j∈Iio i,DD (gg (s j) (x j)) (gg (s i) (x i))≤∑i,∑j∈Iio i,1/‖x i-x j‖:=sum_le_sum fun i _=>sum_le_sum fun j k=>by
    --> i : Fin n;  x✝ : i ∈ univ;  j : Fin n;  k : j ∈ Iio i
    --> ⊢ (DD (gg (s j) (x j))) (gg (s i) (x i)) ≤ 1 / ‖x i - x j‖
    have:=add_pos (p i) (p j);rw [Dc,Dg (p _) (p _),←Phe this];/-> this : 0 < s i + s j  ⊢ Ph (s i + s j) (x i) (x j) ≤ 1 / ‖x i - x j‖ -/ exact Phle this.le (h _ _ (mem_Iio.1 k).ne)
  have c i:DD (gg (s i) (x i)) (gg (s i) (x i))=ph (s i+s i) 0:=by simp [Dg (p i) (p i)]
  simp only [c] at a;rw [sum_sub_distrib,←sum_div];/-> a : 0 ≤ … + ∑ x, ph (s x + s x) 0 - 2 * ∑ d, (DD (gg (s d) (x d))) σ + (DD σ) σ  ⊢ ∑ x_1, (DD (gg (s x_1) (x x_1))) σ - (∑ i, ph (s i + s i) 0) / 2 - (DD σ) σ / 2 ≤ ∑ i, ∑ j < i, 1 / ‖x i - x j‖ -/ linarith
end
lemma polar {H:Space→ℝ} (h:Integrable H):∫x,H x=∫r in Set.Ioi (0:ℝ),r^2*∫x,H (r•x.1) ∂sm := …  -- left out, as it's proved elsewhere
def sh (R:Space) (i:ℕ):Set Space:={x|‖x-R‖∈Set.Ico (rr i) (rr (i+1))}
lemma shm (R i):MeasurableSet (sh R i):=measurableSet_Ico.preimage (f:=fun x=>‖x-R‖) (by fun_prop)
lemma nrm (R:Space) {r:ℝ} (h:0< r) (x:Sp):‖R+r•x.1-R‖=r:=by simp [norm_smul,h.le]
lemma shH (R i) {H:Space→ℝ} (h:Integrable ((sh R i).indicator H)) (G:ℝ→ℝ) (e:∀r:ℝ,0< r→ r^2*∫x,H (R+r•x.1) ∂sm=G r):HI volume ((sh R i).indicator H) (∫r,G r ∂cm i):=by
  refine ⟨h,?_⟩
  --> ⊢ ∫ (x : Space), (sh R i).indicator H x = ∫ (r : ℝ), G r ∂cm i
  rw [←integral_add_left_eq_self _ R,polar (h.comp_add_left R)]
  --> ⊢ ∫ (r : ℝ) in Set.Ioi 0, r ^ 2 * ∫ (x : ↑Sp), (sh R i).indicator H (R + r • ↑x) ∂sm = ∫ (r : ℝ), G r ∂cm i
  trans ∫r in Set.Ioi 0,(Set.Ico (rr i) (rr (i+1))).indicator G r
  --> ⊢ … = ∫ (r : ℝ) in Set.Ioi 0, (Set.Ico (rr i) (rr (i + 1))).indicator G r
  · refine setIntegral_congr_fun measurableSet_Ioi fun r (p:0< r)=>?_
    --> r : ℝ;  p : 0 < r
    --> ⊢ r ^ 2 * ∫ (x : ↑Sp), (sh R i).indicator H (R + r • ↑x) ∂sm = (Set.Ico (rr i) (rr (i + 1))).indicator G r
    have m (x:Sp):R+r•x.1∈sh R i↔r∈Set.Ico (rr i) (rr (i+1)):=by rw [sh,Set.mem_setOf,nrm R p]
    by_cases k:r∈Set.Ico (rr i) (rr (i+1))
    --> k : r ∈ Set.Ico (rr i) (rr (i + 1))
    · simp only [Set.indicator,m,k,if_true,e r p]
    --> k : r ∉ Set.Ico (rr i) (rr (i + 1))
    · simp only [Set.indicator,m,k,if_false];/-> ⊢ r ^ 2 * ∫ (x : ↑Sp), 0 ∂sm = 0 -/ simp
  --> ⊢ ∫ (r : ℝ) in Set.Ioi 0, (Set.Ico (rr i) (rr (i + 1))).indicator G r = ∫ (r : ℝ), G r ∂cm i
  · rw [←integral_Ici_eq_integral_Ioi,setIntegral_indicator measurableSet_Ico,Set.inter_eq_right.2 (show Set.Ico (rr i) (rr (i+1))⊆Set.Ici 0 from fun r k=>(rr0 i).trans k.1),integral_Ico_eq_integral_Ioc]
def st (R:Space) (g:ℕ→Space→ℝ) (x:Space):ℝ:=∑i∈range 1728,(sh R i).indicator (g i) x
def Mesh:Prop:=∀i<1728,rr i< rr (i+1)
lemma Mesh.m (h:Mesh) {i j} (a:i≤ j) (b:j≤1728):rr i≤ rr j:=by
  induction j,a using Nat.le_induction with
  --> b : i ≤ 1728  ⊢ rr i ≤ rr i
  | base=>rfl
  --> k : j ≤ 1728 → rr i ≤ rr j;  b : j + 1 ≤ 1728  ⊢ rr i ≤ rr (j + 1)
  | succ j a k=>exact (k (by omega)).trans (h j b).le
lemma st1 (h:Mesh) {R x i} (a:i<1728) (b:x∈sh R i) (g):st R g x=g i x:=by
  rw [st,sum_eq_single_of_mem i (mem_range.2 a),Set.indicator_of_mem b]
  --> ⊢ ∀ b ∈ range 1728, b ≠ i → (sh R b).indicator (g b) x = 0
  intro j c d;rw [mem_range] at c;refine Set.indicator_of_notMem (fun e=>?_) _
  --> j : ℕ;  c : j < 1728;  d : j ≠ i;  e : x ∈ sh R j  ⊢ False
  rcases lt_or_gt_of_ne d with d|d
  --> d : j < i
  · linarith [h.m (i:=j+1) d a.le,b.1,e.2]
  --> d : i < j
  · linarith [h.m (i:=i+1) d c.le,b.2,e.1]
lemma st0 {R x} (h:¬∃i<1728,x∈sh R i) (g):st R g x=0:=sum_eq_zero fun i a=>Set.indicator_of_notMem (fun b=>h ⟨i,mem_range.1 a,b⟩) _
lemma sti {α} [MeasurableSpace α] {μ:Measure α} (R) {g:ℕ→Space→ℝ} {e:α→Space} {f:α→ℝ} (m:Measurable e) (h:∀i,Integrable (fun x=>g i (e x)*f x) μ):Integrable (fun x=>st R g (e x)*f x) μ:=by
  simp only [st,sum_mul];refine integrable_finset_sum _ fun i _=>((h i).indicator (m (shm R i))).congr (.of_forall fun x=>?_)
  --> i : ℕ;  x✝ : i ∈ range 1728;  x : α
  --> ⊢ (e ⁻¹' sh R i).indicator (fun x => g i (e x) * f x) x = (fun x => (sh R i).indicator (g i) (e x) * f x) x
  by_cases k:e x∈sh R i <;> simp [Set.indicator,k]
def ce (a:ℕ):=v3 (RR a)
def wF (a:ℕ):=st (ce a) fun i _=>ww a i
def Ur (a i:ℕ) (r:ℝ):ℝ:=Y0 a i+Y1 a i*(r-rr i)-ZZ a/r
def UF (a:ℕ):=st (ce a) fun i x=>Ur a i ‖x-ce a‖
def tg (a:ℕ) (m:Fin 9) (j i:ℕ) (x:Space):ℝ:=FF a (Yl m) j i*(YY m).1 (‖x-ce a‖⁻¹•(x-ce a))
def tF (a m j):=st (ce a) (tg a m j)
lemma tge (a m j i) {r:ℝ} (h:0< r) (x:Sp):tg a m j i (ce a+r•x.1)=FF a (Yl m) j i*(YY m).1 x:=by rw [tg,nrm _ h];/-> ⊢ FF a (Yl m) j i * ↑(YY m) (r⁻¹ • (ce a + r • ↑x - ce a)) = FF a (Yl m) j i * ↑(YY m) ↑x -/ simp [h.ne']
lemma tgb (a m j i):BC ((sh (ce a) i).indicator (tg a m j i)):=by
  obtain ⟨B,b⟩:=(isCompact_closedBall (0:Space) 1).exists_bound_of_continuousOn (Smc (YY m)).continuousOn
  --> B : ℝ;  b : ∀ x ∈ Metric.closedBall 0 1, ‖↑(YY m) x‖ ≤ B
  refine ⟨(((Smc _).measurable.comp (by fun_prop)).const_mul _).indicator (shm _ _),⟨‖FF a (Yl m) j i‖*B,fun x=>(norm_indicator_le_norm_self _ _).trans (norm_mul_le_of_le le_rfl (b _ ?_))⟩,.intro (isCompact_closedBall (ce a) (rr (i+1))) fun x h=>Set.indicator_of_notMem (fun k=>h (mem_closedBall_iff_norm.2 k.2.le)) _⟩
  --> x : Space  ⊢ ‖x - ce a‖⁻¹ • (x - ce a) ∈ Metric.closedBall 0 1
  simp [norm_smul,inv_mul_le_one]
lemma BC.sum (f:ℕ→Space→ℝ) (h:∀i,BC (f i)) (n):BC fun x=>∑i∈range n,f i x:=by
  induction n with
  --> ⊢ BC fun x => ∑ i ∈ range 0, f i x
  | zero=>exact BC.of (f:=0) continuous_const .zero
  | succ n k=>
    --> k : BC fun x => ∑ i ∈ range n, f i x  ⊢ BC fun x => ∑ i ∈ range (n + 1), f i x
    simp only [sum_range_succ];obtain ⟨A,a⟩:=k.b;obtain ⟨B,b⟩:=(h n).b
    --> A : ℝ;  a : ∀ (x : Space), ‖∑ i ∈ range n, f i x‖ ≤ A;  B : ℝ;  b : ∀ (x : Space), ‖f n x‖ ≤ B
    --> ⊢ BC fun x => ∑ i ∈ range n, f i x + f n x
    exact ⟨k.m.add (h n).m,⟨A+B,fun x=>norm_add_le_of_le (a x) (b x)⟩,k.c.add (h n).c⟩
lemma tFb (a m j):BC (tF a m j):=BC.sum _ (tgb a m j) 1728
lemma tFn (h:Mesh) (a m j):HI volume (fun x=>tF a m j x^2) (∑i∈range 1728,FF a (Yl m) j i^2*m2 i 0):=by
  refine (HI.sum (range 1728) fun i _=>shH (ce a) i (H:=fun x=>tg a m j i x*tg a m j i x) (by rw [Set.indicator_mul];exact (tgb a m j i).mi (tgb a m j i).i) (fun r=>FF a (Yl m) j i^2*(r^2*(r-rr i)^0)) fun r p=>?_).c (fun x=>?_) (sum_congr rfl fun i k=>((m2H (h i (mem_range.1 k)) 0).mul _).e)
  --> i : ℕ;  x✝ : i ∈ range 1728;  r : ℝ;  p : 0 < r
  --> ⊢ r ^ 2 * ∫ (x : ↑Sp), tg a m j i (ce a + r • ↑x) * tg a m j i (ce a + r • ↑x) ∂sm = FF a (Yl m) j i ^ 2 * (r ^ 2 * (r - rr i) ^ 0)
  · simp only [tge _ _ _ _ p,mul_mul_mul_comm _ ((YY m).1 _),integral_const_mul,(ipH _ _).e,YYo,if_true];/-> ⊢ r ^ 2 * (FF a (Yl m) j i * FF a (Yl m) j i * 1) = FF a (Yl m) j i ^ 2 * (r ^ 2 * (r - rr i) ^ 0) -/ ring
  --> x : Space
  --> ⊢ ∑ i ∈ range 1728, (sh (ce a) i).indicator (fun x => tg a m j i x * tg a m j i x) x = tF a m j x ^ 2
  · change st _ (fun i x=>tg a m j i x*tg a m j i x) x=_;rw [tF]
    --> ⊢ st (ce a) (fun i x => tg a m j i x * tg a m j i x) x = st (ce a) (tg a m j) x ^ 2
    by_cases k:∃i<1728,x∈sh (ce a) i
    --> k : ∃ i < 1728, x ∈ sh (ce a) i
    · obtain ⟨i,u,v⟩:=k;/-> i : ℕ;  u : i < 1728;  v : x ∈ sh (ce a) i -/ simp only [st1 h u v,sq]
    --> k : ¬∃ i < 1728, x ∈ sh (ce a) i
    · simp [st0 k]
def Rad (a:ℕ):Prop:=(rr 0=0∧∀i<1728,0≤ qm a 3 i)∧∀l<3,(∀i<1728,0<La a l i)∧psd 1729 (mat a l)
lemma qqe (a l i) {r:ℝ} (h:0< r):qq a l i r=ww a i*lam l/2+r^2*Ur a i r:=by simp [qq,sum_range_succ,qc,lam,Ur];field_simp;/-> ⊢ ww a i * ↑l * (↑l + 1) + 2 * Y0 a i * rr i ^ 2 - 2 * rr i * ↑(ZZ a) + 2 * (rr i * (2 * Y0 a i + rr i * Y1 a i) - ↑(ZZ a)) * (r - rr i) + 2 * (r - rr i) ^ 2 * (Y0 a i + 2 * rr i * Y1 a i) + 2 * Y1 a i * (r - rr i) ^ 3 = ww a i * ↑l * (↑l + 1) + 2 * r * (r * (Y0 a i + Y1 a i * (r - rr i)) - ↑(ZZ a)) -/ ring
lemma csq {α:Type*} [TopologicalSpace α] {f:α→ℝ} (h:HasCompactSupport f):HasCompactSupport fun x=>f x^2:=h.comp_left (g:=fun y:ℝ=>y^2) (by simp)
lemma cs3 {α:Type*} [TopologicalSpace α] {f:Fin 3→α→ℝ} (h:∀k,HasCompactSupport (f k)):HasCompactSupport fun x=>∑k,f k x^2/2:=by
  have a k:=(h k).comp_left (g:=fun y:ℝ=>y^2/2) (by simp)
  --> a : ∀ (k : Fin 3), HasCompactSupport ((fun y => y ^ 2 / 2) ∘ f k)
  simp only [Fin.sum_univ_three];/-> ⊢ HasCompactSupport fun x => f 0 x ^ 2 / 2 + f 1 x ^ 2 / 2 + f 2 x ^ 2 / 2 -/ exact ((a 0).add (a 1)).add (a 2)
lemma atom (h:Mesh) {a} (ra:Rad a) {f:Space→ℝ} (s:ContDiff ℝ (⊤:ℕ∞) f) (c:HasCompactSupport f):∃v,HI volume (fun x=>wF a x*(∑k,pd f k x^2/2)+UF a x*f x^2) v∧0≤ v+∑m,∑j∈range 3,(∫x,tF a m j x*f x)^2:=by
  obtain ⟨u,v,d,vc,ue,ine⟩:=radi f s (ce a)
  --> u v : Fin 9 → ℝ → ℝ;  d : ∀ (m : Fin 9) (r : ℝ), HasDerivAt (u m) (v m r) r
  --> vc : ∀ (m : Fin 9), Continuous (v m)
  --> ue : ∀ (m : Fin 9) (r : ℝ), ∫ (x : ↑Sp), f (ce a + r • ↑x) * ↑(YY m) ↑x ∂sm = u m r
  --> ine : ∀ (r w U : ℝ), 0 ≤ w → 0 ≤ 6 * w + r ^ 2 * U → ∑ m, (w / 2 * r ^ 2 * v m r ^ 2 + (w * lam (Yl m) / 2 + r ^ 2 * U) * u m r ^ 2) ≤ r ^ 2 * ∫ (x : ↑Sp), w * ∑ k, pd f k (ce a + r • ↑x) ^ 2 / 2 + U * f (ce a + r • ↑x) ^ 2 ∂sm
  have fc:=s.continuous
  --> fc : Continuous f
  have pc k:Continuous (pd f k):=(s.continuous_fderiv (by simp)).clm_apply continuous_const
  have uc m:Continuous (u m):=continuous_iff_continuousAt.2 fun r=>(d m r).continuousAt
  let K x:=∑k,pd f k x^2/2
  have Kc:Continuous K:=by fun_prop
  have Ki:Integrable K:=Kc.integrable_of_hasCompactSupport (cs3 fun k=>c.fderiv_apply ℝ _)
  let G (i:ℕ) (r:ℝ):=∫x,(r^2*ww a i*K (ce a+r•x.1)+qq a 0 i r*f (ce a+r•x.1)^2) ∂sm
  have Gc i:Continuous (G i):=by
    simp only [G];rw [←Measure.restrict_univ (μ:=sm)]
    --> ⊢ Continuous fun r => ∫ (x : ↑Sp) in Set.univ, r ^ 2 * ww a i * K (ce a + r • ↑x) + qq a 0 i r * f (ce a + r • ↑x) ^ 2 ∂sm
    exact continuous_parametric_integral_of_continuous (by unfold Function.uncurry qq;fun_prop) isCompact_univ
  have Ge i (r:ℝ) (p:0< r):r^2*∫x,(ww a i*K (ce a+r•x.1)+Ur a i r*f (ce a+r•x.1)^2) ∂sm=G i r:=by
    rw [←integral_const_mul];simp only [G];congr 1;ext x;simp [qqe _ _ _ p,lam];/-> x : ↑Sp  ⊢ r ^ 2 * (ww a i * K (ce a + r • ↑x) + Ur a i r * f (ce a + r • ↑x) ^ 2) = r ^ 2 * ww a i * K (ce a + r • ↑x) + r ^ 2 * Ur a i r * f (ce a + r • ↑x) ^ 2 -/ ring
  have H i:=shH (ce a) i (H:=fun x=>ww a i*K x+Ur a i ‖x-ce a‖*f x^2) (by
    --> i : ℕ
    --> ⊢ Integrable ((sh (ce a) i).indicator fun x => ww a i * K x + Ur a i ‖x - ce a‖ * f x ^ 2) volume
    refine ((Ki.const_mul _).add ?_).indicator (shm _ _)
    --> ⊢ Integrable (fun x => Ur a i ‖x - ce a‖ * f x ^ 2) volume
    have A:Integrable fun x=>(Y0 a i+Y1 a i*(‖x-ce a‖-rr i))*f x^2:=Continuous.integrable_of_hasCompactSupport (by fun_prop) (csq c).mul_left
    exact (((HI.of A).sub ((HI.of (dom (f:=fun x=>f x^2) (by fun_prop) (csq c) (gas 1 0).continuous gpos (gan one_pos 0 (ce a)).i)).mul (ZZ a))).c (fun x=>by rw [Ur];ring) rfl).i) (G i) fun r p=>by simp only [nrm _ p];/-> i : ℕ;  r : ℝ;  p : 0 < r  ⊢ r ^ 2 * ∫ (x : ↑Sp), ww a i * K (ce a + r • ↑x) + Ur a i r * f (ce a + r • ↑x) ^ 2 ∂sm = G i r -/ exact Ge i r p
  --> H : ∀ (i : ℕ), HI volume ((sh (ce a) i).indicator fun x => ww a i * K x + Ur a i ‖x - ce a‖ * f x ^ 2) (∫ (r : ℝ), G i r ∂cm i)
  refine ⟨_,(HI.sum (range 1728) fun i _=>H i).c (fun x=>?_) rfl,?_⟩
  --> x : Space
  --> ⊢ ∑ i ∈ range 1728, (sh (ce a) i).indicator (fun x => ww a i * K x + Ur a i ‖x - ce a‖ * f x ^ 2) x = …
  · simp only [wF,UF,st,sum_mul,←sum_add_distrib];sc i k;/-> i : ℕ;  k : i ∈ range 1728  ⊢ … = (sh (ce a) i).indicator (fun x => ww a i) x * ∑ k, pd f k x ^ 2 / 2 + (sh (ce a) i).indicator (fun x => Ur a i ‖x - ce a‖) x * f x ^ 2 -/ by_cases k:x∈sh (ce a) i <;> simp [k,K]
  --> ⊢ 0 ≤ ∑ i ∈ range 1728, ∫ (r : ℝ), G i r ∂cm i + ∑ m, ∑ j ∈ range 3, (∫ (x : Space), tF a m j x * f x) ^ 2
  have T m j:∫x,tF a m j x*f x=∑i∈range 1728,FF a (Yl m) j i*∫r,r^2*u m r ∂cm i:=by
    refine ((HI.sum (range 1728) fun i _=>shH (ce a) i (H:=fun x=>f x*tg a m j i x) (((BC.of fc c).mi (tgb a m j i).i).congr (.of_forall fun x=>(Set.indicator_mul_right _ _ _).symm)) (fun r=>FF a (Yl m) j i*(r^2*u m r)) fun r p=>?_).c (fun x=>?_) (by simp only [integral_const_mul])).e
    --> i : ℕ;  x✝ : i ∈ range 1728;  r : ℝ;  p : 0 < r
    --> ⊢ r ^ 2 * ∫ (x : ↑Sp), f (ce a + r • ↑x) * tg a m j i (ce a + r • ↑x) ∂sm = FF a (Yl m) j i * (r ^ 2 * u m r)
    · simp only [tge _ _ _ _ p,mul_left_comm (f _),integral_const_mul,ue];/-> ⊢ r ^ 2 * (FF a (Yl m) j i * u m r) = FF a (Yl m) j i * (r ^ 2 * u m r) -/ ring
    --> x : Space
    --> ⊢ ∑ i ∈ range 1728, (sh (ce a) i).indicator (fun x => f x * tg a m j i x) x = tF a m j x * f x
    · simp only [tF,st,Set.indicator_mul_right,←mul_sum];/-> ⊢ f x * ∑ i ∈ range 1728, (sh (ce a) i).indicator (tg a m j i) x = (∑ i ∈ range 1728, (sh (ce a) i).indicator (tg a m j i) x) * f x -/ exact mul_comm _ _
  have O m:=oned ra.1.1 a (Yl m) h (ra.2 _ (by revert m;decide)).1 (ra.2 _ (by revert m;decide)).2 (d m) (vc m)
  --> O : ∀ (m : Fin 9), 0 ≤ ∑ i ∈ range 1728, ∫ (r : ℝ), ww a i / 2 * r ^ 2 * v m r ^ 2 + qq a (Yl m) i r * u m r ^ 2 ∂cm i + ∑ j ∈ range 3, (∑ i ∈ range 1728, FF a (Yl m) j i * ∫ (r : ℝ), r ^ 2 * u m r ∂cm i) ^ 2
  refine (sum_nonneg (s:=univ) fun m _=>O m).trans ?_
  --> ⊢ ∑ i, (∑ i_1 ∈ range 1728, ∫ (r : ℝ), ww a i_1 / 2 * r ^ 2 * v i r ^ 2 + qq a (Yl i) i_1 r * u i r ^ 2 ∂cm i_1 + ∑ j ∈ range 3, (∑ i_1 ∈ range 1728, FF a (Yl i) j i_1 * ∫ (r : ℝ), r ^ 2 * u i r ∂cm i_1) ^ 2) ≤ …
  simp only [T];rw [sum_add_distrib,sum_comm];refine add_le_add (sum_le_sum fun i k=>?_) le_rfl
  --> i : ℕ;  k : i ∈ range 1728
  --> ⊢ ∑ x, ∫ (r : ℝ), ww a i / 2 * r ^ 2 * v x r ^ 2 + qq a (Yl x) i r * u x r ^ 2 ∂cm i ≤ ∫ (r : ℝ), G i r ∂cm i
  refine (HI.sum univ fun m _=>ii _ _ (by unfold qq;fun_prop)).lea (ii _ _ (Gc i)) ?_
  --> ⊢ ∀ᵐ (x : ℝ) ∂volume.restrict (Set.Ioc (rr i) (rr (i + 1))), ∑ i_1, (ww a i / 2 * x ^ 2 * v i_1 x ^ 2 + qq a (Yl i_1) i x * u i_1 x ^ 2) ≤ G i x
  filter_upwards [ae_restrict_mem measurableSet_Ioc] with r hr
  --> r : ℝ;  hr : r ∈ Set.Ioc (rr i) (rr (i + 1))
  --> ⊢ ∑ i_1, (ww a i / 2 * r ^ 2 * v i_1 r ^ 2 + qq a (Yl i_1) i r * u i_1 r ^ 2) ≤ G i r
  have p:=(rr0 i).trans_lt hr.1
  --> p : 0 < r
  have z:=(ra.1.2 i (mem_range.1 k)).trans (qqm a 3 hr)
  --> z : 0 ≤ qq a 3 i r
  rw [←Ge i r p];simp only [qqe _ _ _ p] at z ⊢
  --> z : 0 ≤ ww a i * lam 3 / 2 + r ^ 2 * Ur a i r
  --> ⊢ ∑ x, (ww a i / 2 * r ^ 2 * v x r ^ 2 + (ww a i * lam (Yl x) / 2 + r ^ 2 * Ur a i r) * u x r ^ 2) ≤ r ^ 2 * ∫ (x : ↑Sp), ww a i * K (ce a + r • ↑x) + Ur a i r * f (ce a + r • ↑x) ^ 2 ∂sm
  exact ine r _ _ (ww0 _ _) (by norm_num [lam] at z;/-> z : 0 ≤ ww a i * 12 / 2 + r ^ 2 * Ur a i r  ⊢ 0 ≤ 6 * ww a i + r ^ 2 * Ur a i r -/ linarith only [z])
lemma many (h:Mesh) {a} (ra:Rad a) {n} {f:Cf (n+1)→ℝ} (s:ContDiff ℝ (⊤:ℕ∞) f) (c:HasCompactSupport f) (p:Pauli 74 f) (o:HI volume (fun x=>f x^2) 1) (Ki:∀i,Integrable fun x=>∑k,pD f i k x^2/2):∃v,HI volume (fun x=>∑i,(wF a (x i)*(∑k,pD f i k x^2/2)+UF a (x i)*f x^2)) v∧0≤ v+2*(tr a 0+3*tr a 1+5*tr a 2):=by
  have fc:=s.continuous
  --> fc : Continuous f
  have b:=BC.of fc c
  --> b : BC f
  have I i:Integrable fun x:Cf (n+1)=>wF a (x i)*(∑k,pD f i k x^2/2)+UF a (x i)*f x^2:=by
    refine (sti _ (measurable_pi_apply i) fun j=>(Ki i).const_mul (ww a j)).add (sti _ (measurable_pi_apply i) fun j=>?_)
    --> j : ℕ  ⊢ Integrable (fun x => Ur a j ‖x i - ce a‖ * f x ^ 2) volume
    have A:Integrable fun x:Cf (n+1)=>(Y0 a j+Y1 a j*(‖x i-ce a‖-rr j))*f x^2:=Continuous.integrable_of_hasCompactSupport (by fun_prop) (csq c).mul_left
    exact (((HI.of A).sub ((HI.of (dom1 (f:=fun x=>f x^2) (by fun_prop) (csq c) i (ce a))).mul (ZZ a))).c (fun x=>by rw [Ur];ring) rfl).i
  refine ⟨_,HI.sum univ fun i _=>.of (I i),?_⟩
  --> ⊢ 0 ≤ (∑ i, ∫ (x : Cf (n + 1)), … + UF a (x i) * f x ^ 2) + …
  have S i:=slice i ((HI.of (I i)).add (HI.sum univ fun m _=>HI.sum (range 3) fun j _=>.of (b.mi (Pjb (tFb a m j) b i).i))) fun x=>by
    --> i : Fin (n + 1);  x : Fin (n + 1) → Space
    --> ⊢ 0 ≤ ∫ (y : Space), wF a (Function.update x i y i) * ∑ k, pD f i k (Function.update x i y) ^ 2 / 2 + UF a (Function.update x i y i) * f (Function.update x i y) ^ 2 + ∑ i_1, ∑ i_2 ∈ range 3, f (Function.update x i y) * Pj (tF a i_1 i_2) f i (Function.update x i y)
    obtain ⟨v,A,B⟩:=atom h ra (f:=fun y=>f (Function.update x i y)) (s.comp (contDiff_update _ x i)) (c.comp_isClosedEmbedding (isClosedEmbedding_update x i))
    --> v : ℝ
    --> A : HI volume (fun x_1 => wF a x_1 * ∑ k, pd (fun y => f (Function.update x i y)) k x_1 ^ 2 / 2 + UF a x_1 * f (Function.update x i x_1) ^ 2) v
    --> B : 0 ≤ v + ∑ m, ∑ j ∈ range 3, (∫ (x_1 : Space), tF a m j x_1 * f (Function.update x i x_1)) ^ 2
    exact B.trans_eq ((A.add (HI.sum univ fun m _=>HI.sum (range 3) fun j _=>PjH (tFb a m j) b i x)).c (fun y=>by simp only [pDu s,Function.update_self]) rfl).e.symm
  --> S : ∀ (i : Fin (n + 1)), 0 ≤ (∫ (x : Cf (n + 1)), wF a (x i) * ∑ k, pD f i k x ^ 2 / 2 + UF a (x i) * f x ^ 2) + ∑ i_1, ∑ i_2 ∈ range 3, ∫ (x : Cf (n + 1)), f x * Pj (tF a i_1 i_2) f i x
  refine (sum_nonneg (s:=univ) fun i _=>S i).trans ?_
  --> ⊢ ∑ i, ((∫ (x : Cf (n + 1)), …) + ∑ i_1, ∑ i_2 ∈ range 3, ∫ (x : Cf (n + 1)), f x * Pj (tF a i_1 i_2) f i x) ≤ (∑ i, ∫ (x : Cf (n + 1)), wF a (x i) * ∑ k, pD f i k x ^ 2 / 2 + UF a (x i) * f x ^ 2) + …
  rw [sum_add_distrib];refine add_le_add le_rfl ?_
  --> ⊢ ∑ x, ∑ i, ∑ i_1 ∈ range 3, ∫ (x_1 : Cf (n + 1)), f x_1 * Pj (tF a i i_1) f x x_1 ≤ …
  trans ∑m,2*tr a (Yl m)
  --> ⊢ ∑ x, ∑ i, ∑ i_1 ∈ range 3, ∫ (x_1 : Cf (n + 1)), f x_1 * Pj (tF a i i_1) f x x_1 ≤ ∑ m, 2 * tr a (Yl m)
  · rw [sum_comm];refine sum_le_sum fun m _=>?_
    --> m : Fin 9;  x✝ : m ∈ univ
    --> ⊢ ∑ x, ∑ i ∈ range 3, ∫ (x_1 : Cf (n + 1)), f x_1 * Pj (tF a m i) f x x_1 ≤ 2 * tr a (Yl m)
    rw [sum_comm,tr,mul_sum];/-> ⊢ ∑ y ∈ range 3, ∑ x, ∫ (x_1 : Cf (n + 1)), f x_1 * Pj (tF a m y) f x x_1 ≤ ∑ i ∈ range 3, 2 * ∑ i_1 ∈ range 1728, FF a (Yl m) i i_1 ^ 2 * m2 i_1 0 -/ exact sum_le_sum fun j _=>pauli (tFb a m j) b p o (tFn h a m j)
  --> ⊢ ∑ m, 2 * tr a (Yl m) ≤ 2 * (tr a 0 + 3 * tr a 1 + 5 * tr a 2)
  · simp [Fin.sum_univ_succ,Yl];/-> ⊢ 2 * tr a 0 + (2 * tr a 1 + (2 * tr a 1 + (2 * tr a 1 + (2 * tr a 2 + (2 * tr a 2 + (2 * tr a 2 + (2 * tr a 2 + 2 * tr a 2))))))) ≤ … -/ linarith only
lemma lower (h:Mesh) (N) (ra:∀a<N,Rad a) (σ:GS) (κ:ℝ) (W:∀x,∑a∈range N,wF a x≤1) (U:∀x,∃s,0< s∧∑a∈range N,UF a x+Vn x≤DD (gg s x) σ-ph (s+s) 0/2+κ) (f) (hf:Mo.IsState f):en-DD σ σ/2-148*κ-2*∑a∈range N,(tr a 0+3*tr a 1+5*tr a 2)≤Mo.energy f:=by
  obtain ⟨s,c,p,o⟩:=hf
  --> s : ContDiff ℝ (↑⊤) f;  c : HasCompactSupport f;  p : Mo.Allowed f
  --> o : ∫ (x : Fin 148 → Space), f x ^ 2 = 1
  have fc:Continuous fun x=>f x^2:=s.continuous.pow 2
  have o:HI volume (fun x=>f x^2) 1:=⟨fc.integrable_of_hasCompactSupport (csq c),o⟩
  have Ki i:Integrable fun x=>∑k,pD f i k x^2/2:=Continuous.integrable_of_hasCompactSupport (by have:=pDc s i;fun_prop) (cs3 fun k=>c.fderiv_apply ℝ _)
  choose! v A B using fun a (k:a∈range N)=>many h (ra a (mem_range.1 k)) (n:=147) s c p o Ki
  --> v : ℕ → ℝ
  --> A : ∀ a ∈ range N, HI volume (fun x => ∑ i, (wF a (x i) * ∑ k, pD f i k x ^ 2 / 2 + UF a (x i) * f x ^ 2)) (v a)
  --> B : ∀ a ∈ range N, 0 ≤ v a + 2 * (tr a 0 + 3 * tr a 1 + 5 * tr a 2)
  have V:Integrable fun x=>Mo.potential x*f x^2:=((((HI.sum univ fun i _=>HI.sum (Iio i) fun j k=>.of (dom2 (n:=146) fc (csq c) i j (mem_Iio.1 k).ne)).sub (HI.sum univ fun i _=>HI.sum (range 36) fun a _=>(HI.of (dom1 fc (csq c) i (v3 (RR a)))).mul (ZZ a))).add (o.mul en)).c (fun x=>by
    --> x : Cf (146 + 2)
    --> ⊢ ∑ i, ∑ i_1 < i, f x ^ 2 / ‖x i - x i_1‖ - ∑ i, ∑ i_1 ∈ range 36, ↑(ZZ i_1) * (f x ^ 2 / ‖x i - v3 (RR i_1)‖) + en * f x ^ 2 = Mo.potential x * f x ^ 2
    rw [pote];simp only [Vn,add_mul,sub_mul,sum_mul,div_mul_eq_mul_div,one_mul,mul_div_assoc']) rfl).i
  have E:HI volume (fun x=>(∑i,∑k,pD f i k x^2/2)+Mo.potential x*f x^2) (Mo.energy f):=⟨(integrable_finset_sum _ fun i _=>Ki i).add V,by simp only [Particles.energy,kine]⟩
  choose t tp U using U
  --> t : Space → ℝ;  tp : ∀ (x : Space), 0 < t x
  --> U : ∀ (x : Space), ∑ a ∈ range N, UF a x + Vn x ≤ (DD (gg (t x) x)) σ - ph (t x + t x) 0 / 2 + κ
  have L:=((HI.sum _ A).add (o.mul (en-DD σ σ/2-148*κ))).lea E (by
    --> ⊢ ∀ᵐ (x : Cf (147 + 1)), ∑ i ∈ range N, ∑ i_1, (wF i (x i_1) * ∑ k, pD f i_1 k x ^ 2 / 2 + UF i (x i_1) * f x ^ 2) + (en - (DD σ) σ / 2 - 148 * κ) * f x ^ 2 ≤ ∑ i, ∑ k, pD f i k x ^ 2 / 2 + Mo.potential x * f x ^ 2
    filter_upwards [aene (n:=148)] with x hx
    --> x : Cf (147 + 1);  hx : ∀ (i j : Fin 148), j ≠ i → x i ≠ x j
    have a:=onsa σ x hx (fun i=>t (x i)) fun i=>tp _
    --> a : ∑ i, ((DD (gg (t (x i)) (x i))) σ - ph (t (x i) + t (x i)) 0 / 2) - (DD σ) σ / 2 ≤ ∑ i, ∑ j < i, 1 / ‖x i - x j‖
    have b:=sum_le_sum (s:=univ) fun i _=>U (x i)
    --> b : ∑ i, (∑ a ∈ range N, UF a (x i) + Vn (x i)) ≤ ∑ i, ((DD (gg (t (x i)) (x i))) σ - ph (t (x i) + t (x i)) 0 / 2 + κ)
    rw [sum_add_distrib,sum_add_distrib,sum_const,card_univ,Fintype.card_fin,nsmul_eq_mul] at b;push_cast at b
    --> b : ∑ x_1, ∑ a ∈ range N, UF a (x x_1) + ∑ x_1, Vn (x x_1) ≤ ∑ x_1, ((DD (gg (t (x x_1)) (x x_1))) σ - ph (t (x x_1) + t (x x_1)) 0 / 2) + 148 * κ
    have d:∑i,∑a∈range N,UF a (x i)+(en-DD σ σ/2-148*κ)≤Mo.potential x:=by rw [pote];/-> ⊢ … ≤ ∑ i, ∑ j < i, 1 / ‖x i - x j‖ - ∑ i, Vn (x i) + en -/ linarith only [a,b]
    rw [sum_comm];simp only [sum_add_distrib,←sum_mul];rw [add_assoc,←add_mul]
    --> ⊢ ∑ x_1, (∑ i ∈ range N, wF i (x x_1)) * ∑ k, pD f x_1 k x ^ 2 / 2 + (∑ i, ∑ i_1 ∈ range N, UF i_1 (x i) + (en - (DD σ) σ / 2 - 148 * κ)) * f x ^ 2 ≤ …
    exact add_le_add (sum_le_sum fun i _=>mul_le_of_le_one_left (by positivity) (W _)) (mul_le_mul_of_nonneg_right d (sq_nonneg _)))
  --> L : ∑ i ∈ range N, v i + (en - (DD σ) σ / 2 - 148 * κ) * 1 ≤ Mo.energy f
  have B:=sum_nonneg B;rw [sum_add_distrib,←mul_sum] at B;/-> B : 0 ≤ ∑ x ∈ range N, v x + 2 * ∑ i ∈ range N, (tr i 0 + 3 * tr i 1 + 5 * tr i 2) -/ linarith only [B,L]
def bin (a:ℕ) (p:Space):ℕ:=min 16383 ⌊‖p-ce a‖*2048⌋₊
lemma binl (a p):(bin a p:ℝ)/2048≤‖p-ce a‖:=by
  have:(bin a p:ℝ)≤‖p-ce a‖*2048:=(Nat.le_floor_iff (by positivity)).1 (min_le_right _ _);linarith
lemma binu (a p) (h:bin a p<16383):‖p-ce a‖<((bin a p:ℝ)+1)/2048:=by
  rw [show bin a p=⌊‖p-ce a‖*2048⌋₊ by unfold bin at *;omega];/-> ⊢ ‖p - ce a‖ < (↑⌊‖p - ce a‖ * 2048⌋₊ + 1) / 2048 -/ linarith [Nat.lt_floor_add_one (‖p-ce a‖*2048)]
lemma binb (a p):bin a p≤16383:=min_le_left _ _
def co (p:Space) (k:Fin 3):ℝ:=(p k+24)*256000
lemma coe3 (a p):(‖p-ce a‖*256000)^2=(co p 0-XX a 0)^2+(co p 1-XX a 1)^2+(co p 2-XX a 2)^2:=by rw [mul_pow,nsq];simp [co,ce,v3,RR];/-> ⊢ ((p.ofLp 0 - (↑(XX a 0) / 256000 - 24)) ^ 2 + (p.ofLp 1 - (↑(XX a 1) / 256000 - 24)) ^ 2 + (p.ofLp 2 - (↑(XX a 2) / 256000 - 24)) ^ 2) * 256000 ^ 2 = ((p.ofLp 0 + 24) * 256000 - ↑(XX a 0)) ^ 2 + ((p.ofLp 1 + 24) * 256000 - ↑(XX a 1)) ^ 2 + ((p.ofLp 2 + 24) * 256000 - ↑(XX a 2)) ^ 2 -/ ring
lemma adb {t:ℝ} {x h:ℕ} (k:|t-x|≤ h) (y:ℕ):((ad x y-h:ℕ):ℝ)^2≤(t-y)^2∧(t-y)^2≤((ad x y+h:ℕ):ℝ)^2:=by
  have e:(ad x y:ℝ)=|(x:ℝ)-y|:=by
    have:(ad x y:ℤ)=|(x:ℤ)-y|:=by unfold ad;rw [abs_eq_max_neg];/-> ⊢ ↑(x - y + (y - x)) = max (↑x - ↑y) (-(↑x - ↑y)) -/ omega
    exact_mod_cast this
  rw [←sq_abs (t-y)];constructor <;> apply pow_le_pow_left₀ (by positivity)
  --> ⊢ ↑(ad x y - h) ≤ |t - ↑y|
  · rcases le_total (ad x y) h with l|l
    --> l : ad x y ≤ h
    · simp [l]
    --> l : h ≤ ad x y
    · rw [Nat.cast_sub l,e];/-> ⊢ |↑x - ↑y| - ↑h ≤ |t - ↑y| -/ linarith [abs_sub_le (x:ℝ) t y,abs_sub_comm t x]
  --> ⊢ |t - ↑y| ≤ ↑(ad x y + h)
  · push_cast;/-> ⊢ |t - ↑y| ≤ ↑(ad x y) + ↑h -/ linarith [abs_sub_le t x y]
def Mon:Prop:=∀a<36,∀j<65,∀b<16383,inc a j b≤ inc a j (b+1)∧dec a j (b+1)≤ dec a j b
lemma Mon.m (M:Mon) {a j p q} (ha:a<36) (hj:j<65) (h:p≤ q) (k:q≤16383):inc a j p≤ inc a j q∧dec a j q≤ dec a j p:=by
  induction q,h using Nat.le_induction with
  --> k : p ≤ 16383  ⊢ inc a j p ≤ inc a j p ∧ dec a j p ≤ dec a j p
  | base=>simp
  --> i : q ≤ 16383 → inc a j p ≤ inc a j q ∧ dec a j q ≤ dec a j p;  k : q + 1 ≤ 16383
  --> ⊢ inc a j p ≤ inc a j (q + 1) ∧ dec a j (q + 1) ≤ dec a j p
  | succ q h i=>have:=M a ha j hj q k;have:=i (by omega);/-> this✝ : inc a j q ≤ inc a j (q + 1) ∧ dec a j (q + 1) ≤ dec a j q;  this : inc a j p ≤ inc a j q ∧ dec a j q ≤ dec a j p -/ omega
lemma rngb (M:Mon) {a j} (ha:a<36) (hj:j<65) (x) {d e p q:ℕ} (u:(d:ℝ)≤(‖x-ce a‖*256000)^2) (v:(‖x-ce a‖*256000)^2≤ e):base a j (bin a x)+10000000000≤ rng a j d e p q:=by
  have H p q (u:p≤ bin a x) (v:bin a x≤ q) (w:q≤16383):base a j (bin a x)+10000000000≤ dec a j p+inc a j q:=by
    have A:=(M.m ha hj u (binb _ _)).2;have:=(M.m ha hj v w).1;rw [dec] at A;/-> A : base a j (bin a x) + 10000000000 - inc a j (bin a x) ≤ dec a j p;  this : inc a j (bin a x) ≤ inc a j q -/ omega
  unfold rng;split_ifs with h
  swap;/-> h : ¬(p < 16384 ∧ q < 16384 ∧ p * p * 15625 ≤ d ∧ (q = 16383 ∨ e < (q + 1) * (q + 1) * 15625))  ⊢ base a j (bin a x) + 10000000000 ≤ dec a j 0 + inc a j 16383 -/ exact H _ _ (Nat.zero_le _) (binb _ _) le_rfl
  --> h : p < 16384 ∧ q < 16384 ∧ p * p * 15625 ≤ d ∧ (q = 16383 ∨ e < (q + 1) * (q + 1) * 15625)
  --> ⊢ base a j (bin a x) + 10000000000 ≤ dec a j p + inc a j q
  obtain ⟨A,B,C,D⟩:=h
  --> A : p < 16384;  B : q < 16384;  C : p * p * 15625 ≤ d;  D : q = 16383 ∨ e < (q + 1) * (q + 1) * 15625
  refine H _ _ (le_min (by omega) (Nat.le_floor ?_)) ?_ (by omega)
  --> ⊢ ↑p ≤ ‖x - ce a‖ * 2048
  · rify at C;/-> C : ↑p * ↑p * 15625 ≤ ↑d -/ exact le_of_sq_le_sq (by linarith only [C,u]) (by positivity)
  --> ⊢ bin a x ≤ q
  rcases D with rfl|D
  --> B : 16383 < 16384  ⊢ bin a x ≤ 16383
  · exact binb _ _
  --> D : e < (q + 1) * (q + 1) * 15625
  refine min_le_of_right_le (Nat.le_of_lt_succ ((Nat.floor_lt (by positivity)).2 ?_))
  --> ⊢ ‖x - ce a‖ * 2048 < ↑q.succ
  rify at D;push_cast;/-> D : ↑e < (↑q + 1) * (↑q + 1) * 15625  ⊢ ‖x - ce a‖ * 2048 < ↑q + 1 -/ exact lt_of_pow_lt_pow_left₀ 2 (by positivity) (by linarith only [D,v])
def Good (j:ℕ) (p:Space):Prop:=∃k<65,(k<64↔j<64)∧∑a∈range 36,(base a k (bin a p)+10000000000)≤Numerics.lim k
def In (n x:ℕ) (t:ℝ):Prop:=(x:ℝ)≤ t∧t≤ x+2*2^n
lemma In.a {n x t} (h:In n x t):|t-(x+2^n:ℕ)|≤(2^n:ℕ):=by push_cast;rw [abs_le];/-> ⊢ -2 ^ n ≤ t - (↑x + 2 ^ n) ∧ t - (↑x + 2 ^ n) ≤ 2 ^ n -/ constructor <;> linarith [h.1,h.2]
lemma In.s {n x t} (h:In (n+1) x t):∃p∈range 2,In n (x+p*2^(n+1)) t:=by
  unfold In at *;simp only [pow_succ] at *
  --> h : ↑x ≤ t ∧ t ≤ ↑x + 2 * (2 ^ n * 2)
  --> ⊢ ∃ p ∈ range 2, ↑(x + p * (2 ^ n * 2)) ≤ t ∧ t ≤ ↑(x + p * (2 ^ n * 2)) + 2 * 2 ^ n
  rcases le_total t (x+2*2^n) with k|k
  --> k : t ≤ ↑x + 2 * 2 ^ n
  · refine ⟨0,by simp,?_,?_⟩ <;> push_cast <;> linarith
  --> k : ↑x + 2 * 2 ^ n ≤ t
  · refine ⟨1,by simp,?_,?_⟩ <;> push_cast <;> linarith
lemma bbs (M:Mon) (p n):∀j x y z,bb n j x y z=0→In n x (co p 0)→In n y (co p 1)→In n z (co p 2)→Good j p:=by
  induction n using Nat.strong_induction_on with | _ n ih=>
  --> ih : ∀ m < n, ∀ (j x y z : ℕ), bb m j x y z = 0 → In m x (co p 0) → In m y (co p 1) → In m z (co p 2) → Good j p
  intro j x y z h X Y Z
  --> j x y z : ℕ;  h : bb n j x y z = 0;  X : In n x (co p 0);  Y : In n y (co p 1);  Z : In n z (co p 2)
  have N x y z:nxt j x y z n<64↔j<64:=by
    unfold nxt;by_cases k:j<64
    --> k : j < 64
    --> ⊢ (if j < 64 then (if 15 < n then pick 0 x y z 63 else if 13 < n then pick (j - 6) x y z 12 else if 11 < n ∨ j < 28 ∨ n < 7 ∨ n = 9 then pick (j - 2) x y z 4 else j) % 64 else 64) < 64 ↔ j < 64
    · rw [if_pos k];/-> ⊢ … < 64 ↔ j < 64 -/ exact iff_of_true (Nat.mod_lt _ (by norm_num)) k
    --> k : ¬j < 64
    --> ⊢ (if j < 64 then (if 15 < n then pick 0 x y z 63 else if 13 < n then pick (j - 6) x y z 12 else if 11 < n ∨ j < 28 ∨ n < 7 ∨ n = 9 then pick (j - 2) x y z 4 else j) % 64 else 64) < 64 ↔ j < 64
    · rw [if_neg k];/-> ⊢ 64 < 64 ↔ j < 64 -/ omega
  rw [bb] at h;split_ifs at h with a b
  --> a : nxt j (x + 2 ^ n) (y + 2 ^ n) (z + 2 ^ n) n < 65 ∧ tot (nxt j (x + 2 ^ n) (y + 2 ^ n) (z + 2 ^ n) n) (x + 2 ^ n) (y + 2 ^ n) (z + 2 ^ n) (2 ^ n) ≤ lim (nxt j (x + 2 ^ n) (y + 2 ^ n) (z + 2 ^ n) n)
  --> h : 0 = 0
  · refine ⟨_,a.1,N _ _ _,le_trans ?_ a.2⟩
    --> ⊢ ∑ a ∈ range 36, (base a (nxt j (x + 2 ^ n) (y + 2 ^ n) (z + 2 ^ n) n) (bin a p) + 10000000000) ≤ tot (nxt j (x + 2 ^ n) (y + 2 ^ n) (z + 2 ^ n) n) (x + 2 ^ n) (y + 2 ^ n) (z + 2 ^ n) (2 ^ n)
    unfold tot;refine sum_le_sum fun c k=>?_
    --> c : ℕ;  k : c ∈ range 36
    --> ⊢ base c … (bin c p) + 10000000000 ≤ term c … (x + 2 ^ n) (y + 2 ^ n) (z + 2 ^ n) (2 ^ n)
    have u:=adb X.a (XX c 0);have v:=adb Y.a (XX c 1);have w:=adb Z.a (XX c 2)
    --> u : ↑(ad (x + 2 ^ n) (XX c 0) - 2 ^ n) ^ 2 ≤ (co p 0 - ↑(XX c 0)) ^ 2 ∧ (co p 0 - ↑(XX c 0)) ^ 2 ≤ ↑(ad (x + 2 ^ n) (XX c 0) + 2 ^ n) ^ 2
    --> v : ↑(ad (y + 2 ^ n) (XX c 1) - 2 ^ n) ^ 2 ≤ (co p 1 - ↑(XX c 1)) ^ 2 ∧ (co p 1 - ↑(XX c 1)) ^ 2 ≤ ↑(ad (y + 2 ^ n) (XX c 1) + 2 ^ n) ^ 2
    --> w : ↑(ad (z + 2 ^ n) (XX c 2) - 2 ^ n) ^ 2 ≤ (co p 2 - ↑(XX c 2)) ^ 2 ∧ (co p 2 - ↑(XX c 2)) ^ 2 ≤ ↑(ad (z + 2 ^ n) (XX c 2) + 2 ^ n) ^ 2
    unfold Numerics.term
    --> ⊢ … ≤ have u := ad (x + 2 ^ n) (XT c 0); have v := ad (y + 2 ^ n) (XT c 1); have w := ad (z + 2 ^ n) (XT c 2); have d := s3 (u - 2 ^ n) (v - 2 ^ n) (w - 2 ^ n); have e := s3 (u + 2 ^ n) (v + 2 ^ n) (w + 2 ^ n); rng c … d e (gs d) (gs e)
    refine rngb M (mem_range.1 k) a.1 p ?_ ?_ <;> rw [coe3] <;> simp only [s3,XT] <;> push_cast at u v w ⊢
    --> u : … ∧ (co p 0 - ↑(XX c 0)) ^ 2 ≤ (↑(ad (x + 2 ^ n) (XX c 0)) + 2 ^ n) ^ 2
    --> v : … ∧ (co p 1 - ↑(XX c 1)) ^ 2 ≤ (↑(ad (y + 2 ^ n) (XX c 1)) + 2 ^ n) ^ 2
    --> w : … ∧ (co p 2 - ↑(XX c 2)) ^ 2 ≤ (↑(ad (z + 2 ^ n) (XX c 2)) + 2 ^ n) ^ 2
    --> ⊢ ↑(ad (x + 2 ^ n) (XX c 0) - 2 ^ n) * ↑(ad (x + 2 ^ n) (XX c 0) - 2 ^ n) + ↑(ad (y + 2 ^ n) (XX c 1) - 2 ^ n) * ↑(ad (y + 2 ^ n) (XX c 1) - 2 ^ n) + ↑(ad (z + 2 ^ n) (XX c 2) - 2 ^ n) * ↑(ad (z + 2 ^ n) (XX c 2) - 2 ^ n) ≤ (co p 0 - ↑(XX c 0)) ^ 2 + (co p 1 - ↑(XX c 1)) ^ 2 + (co p 2 - ↑(XX c 2)) ^ 2
    · linarith only [u.1,v.1,w.1]
    --> u : … ∧ (co p 0 - ↑(XX c 0)) ^ 2 ≤ (↑(ad (x + 2 ^ n) (XX c 0)) + 2 ^ n) ^ 2
    --> v : … ∧ (co p 1 - ↑(XX c 1)) ^ 2 ≤ (↑(ad (y + 2 ^ n) (XX c 1)) + 2 ^ n) ^ 2
    --> w : … ∧ (co p 2 - ↑(XX c 2)) ^ 2 ≤ (↑(ad (z + 2 ^ n) (XX c 2)) + 2 ^ n) ^ 2
    --> ⊢ (co p 0 - ↑(XX c 0)) ^ 2 + (co p 1 - ↑(XX c 1)) ^ 2 + (co p 2 - ↑(XX c 2)) ^ 2 ≤ (↑(ad (x + 2 ^ n) (XX c 0)) + 2 ^ n) * (↑(ad (x + 2 ^ n) (XX c 0)) + 2 ^ n) + (↑(ad (y + 2 ^ n) (XX c 1)) + 2 ^ n) * (↑(ad (y + 2 ^ n) (XX c 1)) + 2 ^ n) + (↑(ad (z + 2 ^ n) (XX c 2)) + 2 ^ n) * (↑(ad (z + 2 ^ n) (XX c 2)) + 2 ^ n)
    · linarith only [u.2,v.2,w.2]
  --> a : ¬(nxt j (x + 2 ^ n) (y + 2 ^ n) (z + 2 ^ n) n < 65 ∧ tot (nxt j (x + 2 ^ n) (y + 2 ^ n) (z + 2 ^ n) n) (x + 2 ^ n) (y + 2 ^ n) (z + 2 ^ n) (2 ^ n) ≤ lim (nxt j (x + 2 ^ n) (y + 2 ^ n) (z + 2 ^ n) n))
  --> b : n = 0
  --> h : 1 + ed (1000000000 + tot (nxt j (x + 2 ^ n) (y + 2 ^ n) (z + 2 ^ n) n) x y z 1 - lim (nxt j (x + 2 ^ n) (y + 2 ^ n) (z + 2 ^ n) n) + nxt j (x + 2 ^ n) (y + 2 ^ n) (z + 2 ^ n) n * 10000000) = 0
  · exact absurd (Nat.eq_zero_of_add_eq_zero_right h) one_ne_zero
  --> a : ¬(nxt j (x + 2 ^ n) (y + 2 ^ n) (z + 2 ^ n) n < 65 ∧ tot (nxt j (x + 2 ^ n) (y + 2 ^ n) (z + 2 ^ n) n) (x + 2 ^ n) (y + 2 ^ n) (z + 2 ^ n) (2 ^ n) ≤ lim (nxt j (x + 2 ^ n) (y + 2 ^ n) (z + 2 ^ n) n))
  --> b : ¬n = 0
  --> h : ∑ p ∈ range 2, ∑ q ∈ range 2, ∑ r ∈ range 2, bb (n - 1) (nxt j (x + 2 ^ n) (y + 2 ^ n) (z + 2 ^ n) n) (x + p * 2 ^ n) (y + q * 2 ^ n) (z + r * 2 ^ n) = 0
  obtain ⟨n,rfl⟩:=Nat.exists_eq_add_one_of_ne_zero b
  --> ih : ∀ m < n + 1, …;  X : In (n + 1) x (co p 0);  Y : In (n + 1) y (co p 1)
  --> Z : In (n + 1) z (co p 2);  N : ∀ (x y z : ℕ), nxt j x y z (n + 1) < 64 ↔ j < 64
  --> a : ¬(nxt j (x + 2 ^ (n + 1)) (y + 2 ^ (n + 1)) (z + 2 ^ (n + 1)) (n + 1) < 65 ∧ tot (nxt j (x + 2 ^ (n + 1)) (y + 2 ^ (n + 1)) (z + 2 ^ (n + 1)) (n + 1)) (x + 2 ^ (n + 1)) (y + 2 ^ (n + 1)) (z + 2 ^ (n + 1)) (2 ^ (n + 1)) ≤ lim (nxt j (x + 2 ^ (n + 1)) (y + 2 ^ (n + 1)) (z + 2 ^ (n + 1)) (n + 1)))
  --> b : ¬n + 1 = 0
  --> h : ∑ p ∈ range 2, ∑ q ∈ range 2, ∑ r ∈ range 2, bb (n + 1 - 1) (nxt j (x + 2 ^ (n + 1)) (y + 2 ^ (n + 1)) (z + 2 ^ (n + 1)) (n + 1)) (x + p * 2 ^ (n + 1)) (y + q * 2 ^ (n + 1)) (z + r * 2 ^ (n + 1)) = 0
  obtain ⟨u,u1,u2⟩:=X.s;obtain ⟨v,v1,v2⟩:=Y.s;obtain ⟨w,w1,w2⟩:=Z.s
  --> u : ℕ;  u1 : u ∈ range 2;  u2 : In n (x + u * 2 ^ (n + 1)) (co p 0);  v : ℕ;  v1 : v ∈ range 2
  --> v2 : In n (y + v * 2 ^ (n + 1)) (co p 1);  w : ℕ;  w1 : w ∈ range 2
  --> w2 : In n (z + w * 2 ^ (n + 1)) (co p 2)
  simp only [sum_eq_zero_iff,Nat.add_sub_cancel] at h
  --> h : ∀ i ∈ range 2, ∀ i_1 ∈ range 2, ∀ i_2 ∈ range 2, bb n … (x + i * 2 ^ (n + 1)) (y + i_1 * 2 ^ (n + 1)) (z + i_2 * 2 ^ (n + 1)) = 0
  obtain ⟨k,A,B,C⟩:=ih n n.lt_succ_self _ _ _ _ (h u u1 v v1 w w1) u2 v2 w2
  --> k : ℕ;  A : k < 65
  --> B : k < 64 ↔ nxt j (x + 2 ^ (n + 1)) (y + 2 ^ (n + 1)) (z + 2 ^ (n + 1)) (n + 1) < 64
  --> C : ∑ a ∈ range 36, (base a k (bin a p) + 10000000000) ≤ lim k
  exact ⟨k,A,B.trans (N _ _ _),C⟩
lemma good (M:Mon) (j k) (h:∀x<94,∀y<94,∀z<94,bb 16 j (x*131072) (y*131072) (z*131072)=0) (k1:k<65) (k2:k<64↔j<64) (f:∑a∈range 36,(base a k 16383+10000000000)≤Numerics.lim k) (X:∀a<36,∀k<3,2048000≤XX a k∧XX a k≤10240000) (p):Good j p:=by
  by_cases c:∀k,0≤ co p k∧co p k≤12288000
  --> c : ∀ (k : Fin 3), 0 ≤ co p k ∧ co p k ≤ 12288000
  · have e k:∃x<94,In 16 (x*131072) (co p k):=by
      obtain ⟨a,b⟩:=c k
      --> a : 0 ≤ co p k;  b : co p k ≤ 12288000
      have u:=Nat.floor_le (a:=co p k/131072) (by positivity);have v:=Nat.lt_floor_add_one (co p k/131072)
      --> u : ↑⌊co p k / 131072⌋₊ ≤ co p k / 131072;  v : co p k / 131072 < ↑⌊co p k / 131072⌋₊ + 1
      refine ⟨⌊co p k/131072⌋₊,by rify;linarith,?_,?_⟩ <;> push_cast <;> linarith
    choose x a b using e;/-> x : Fin 3 → ℕ;  a : ∀ (k : Fin 3), x k < 94;  b : ∀ (k : Fin 3), In 16 (x k * 131072) (co p k) -/ exact bbs M p _ _ _ _ _ (h _ (a 0) _ (a 1) _ (a 2)) (b 0) (b 1) (b 2)
  --> c : ¬∀ (k : Fin 3), 0 ≤ co p k ∧ co p k ≤ 12288000
  refine ⟨k,k1,k2,le_trans (sum_le_sum fun a ha=>?_) f⟩
  --> a : ℕ;  ha : a ∈ range 36  ⊢ base a k (bin a p) + 10000000000 ≤ base a k 16383 + 10000000000
  obtain ⟨i,c⟩:=not_forall.1 c
  --> i : Fin 3;  c : ¬(0 ≤ co p i ∧ co p i ≤ 12288000)
  have x:=X a (mem_range.1 ha) i i.2;rify at x
  --> x : 2048000 ≤ ↑(XX a ↑i) ∧ ↑(XX a ↑i) ≤ 10240000
  have u:(co p i-XX a i)^2≤(‖p-ce a‖*256000)^2:=by
    rw [coe3];/-> ⊢ (co p i - ↑(XX a ↑i)) ^ 2 ≤ (co p 0 - ↑(XX a 0)) ^ 2 + (co p 1 - ↑(XX a 1)) ^ 2 + (co p 2 - ↑(XX a 2)) ^ 2 -/ simpa [Fin.sum_univ_three] using single_le_sum (f:=fun i:Fin 3=>(co p i-XX a i)^2) (fun _ _=>sq_nonneg _) (mem_univ i)
  have v:=abs_le_of_sq_le_sq' u (by positivity)
  --> v : -(‖p - ce a‖ * 256000) ≤ co p i - ↑(XX a ↑i) ∧ co p i - ↑(XX a ↑i) ≤ ‖p - ce a‖ * 256000
  rw [show bin a p=16383 from min_eq_left (Nat.le_floor (by push_cast;by_contra! q;/-> q : ‖p - ce a‖ * 2048 < 16383  ⊢ False -/ exact c ⟨by linarith [v.1,x.1],by linarith [v.2,x.2]⟩))]
lemma pha {s r t:ℝ} (h:0< s) (a:0≤ r) (b:r≤ t):ph s (t^2)≤ ph s (r^2):=by
  rw [phI h a,phI h (a.trans b)];refine mul_le_mul_of_nonneg_left (intervalIntegral.integral_mono (by positivity) (Continuous.intervalIntegrable (by fun_prop) _ _) (Continuous.intervalIntegrable (by fun_prop) _ _) fun x=>?_) (by positivity)
  --> x : ℝ  ⊢ rexp (-t ^ 2 * x ^ 2) ≤ rexp (-r ^ 2 * x ^ 2)
  beta_reduce;gcongr
lemma phb {s r t:ℝ} (h:0< s) (a:0≤ r) (b:r≤ t):r*ph s (r^2)≤ t*ph s (t^2):=by
  rw [phI h a,phI h (a.trans b),←erfI,←erfI]
  --> ⊢ erf (r / √s) ≤ erf (t / √s)
  exact mul_le_mul_of_nonneg_left (intervalIntegral.integral_mono_interval le_rfl (by positivity) (by gcongr) (.of_forall fun _=>exp_nonneg _) (Continuous.intervalIntegrable (by fun_prop) _ _)) (by positivity)
def Hs (t j:ℕ) (r:ℝ):=∑k∈range 10,CK t k*ph (SS j+SK t k) (r^2)
lemma point (h:Mesh) (e:ed 1728=6528) (C:∀b<6528,cell b<1728∧ed (cell b)≤ b∧b+1≤ ed (cell b+1)) (a p):wF a p*1000000=base a 64 (bin a p)∧∀j t,0<SS j→(∀k<10,0<SK t k∧0≤CK t k)→ZT t=ZZ a→UF a p+ZZ a/‖p-ce a‖-Hs t j ‖p-ce a‖≤ yr a (bin a p)+vr t j (bin a p):=by
  have l:=binl a p;have u:=binu a p
  --> l : ↑(bin a p) / 2048 ≤ ‖p - ce a‖;  u : bin a p < 16383 → ‖p - ce a‖ < (↑(bin a p) + 1) / 2048
  generalize bin a p=b at *
  --> b : ℕ;  l : ↑b / 2048 ≤ ‖p - ce a‖;  u : b < 16383 → ‖p - ce a‖ < (↑b + 1) / 2048
  --> ⊢ wF a p * 1000000 = ↑(base a 64 b) ∧ ∀ (j t : ℕ), 0 < SS j → (∀ k < 10, 0 < SK t k ∧ 0 ≤ CK t k) → ZT t = ZZ a → … ≤ yr a b + vr t j b
  by_cases k:b<6528
  --> k : b < 6528
  · have u:=u (by omega);obtain ⟨c,d,f⟩:=C b k;rify at d f
    --> u : ‖p - ce a‖ < (↑b + 1) / 2048;  c : cell b < 1728;  d : ↑(ed (cell b)) ≤ ↑b
    --> f : ↑b + 1 ≤ ↑(ed (cell b + 1))
    have m:p∈sh (ce a) (cell b):=⟨by unfold rr;linarith,by unfold rr;/-> ⊢ ‖p - ce a‖ < ↑(ed (cell b + 1)) / 2048 -/ linarith⟩
    refine ⟨by simp [wF,st1 h c m,base,k,ww],fun j t s K z=>?_⟩
    --> j t : ℕ;  s : 0 < SS j;  K : ∀ k < 10, 0 < SK t k ∧ 0 ≤ CK t k;  z : ZT t = ZZ a
    have A:hs t j (b+1)≤Hs t j ‖p-ce a‖:=sum_le_sum fun i q=>mul_le_mul_of_nonneg_left (pha (add_pos s (K i (mem_range.1 q)).1) (norm_nonneg _) (by push_cast;exact u.le)) (K i (mem_range.1 q)).2
    simp only [UF,st1 h c m,Ur,yr,vr,if_pos k,sub_add_cancel];rw [sub_eq_add_neg]
    --> ⊢ Y0 a (cell b) + Y1 a (cell b) * (‖p - ce a‖ - rr (cell b)) + -Hs t j ‖p - ce a‖ ≤ Y0 a (cell b) + max (Y1 a (cell b) * (↑b / 2048 - rr (cell b))) (Y1 a (cell b) * ((↑b + 1) / 2048 - rr (cell b))) + -hs t j (b + 1)
    refine add_le_add (add_le_add le_rfl ?_) (neg_le_neg A)
    --> ⊢ Y1 a (cell b) * (‖p - ce a‖ - rr (cell b)) ≤ max (Y1 a (cell b) * (↑b / 2048 - rr (cell b))) (Y1 a (cell b) * ((↑b + 1) / 2048 - rr (cell b)))
    rcases le_total (Y1 a (cell b)) 0 with y|y
    --> y : Y1 a (cell b) ≤ 0
    · exact le_max_of_le_left (by nlinarith only [y,l])
    --> y : 0 ≤ Y1 a (cell b)
    · exact le_max_of_le_right (by nlinarith only [y,u])
  --> k : ¬b < 6528
  have q:(6528:ℝ)≤ b:=by exact_mod_cast not_lt.1 k
  have m:¬∃i<1728,p∈sh (ce a) i:=fun ⟨i,c,d⟩=>by
    --> x✝ : ∃ i < 1728, p ∈ sh (ce a) i;  i : ℕ;  c : i < 1728;  d : p ∈ sh (ce a) i  ⊢ False
    have:=d.2.trans_le (h.m (i:=i+1) c le_rfl);rw [rr,e] at this;push_cast at this;/-> this : ‖p - ce a‖ < 6528 / 2048 -/ linarith
  refine ⟨by simp [wF,st0 m,base,k],fun j t s K z=>?_⟩
  --> j t : ℕ;  s : 0 < SS j;  K : ∀ k < 10, 0 < SK t k ∧ 0 ≤ CK t k;  z : ZT t = ZZ a
  have A:b/2048*hs t j b≤‖p-ce a‖*Hs t j ‖p-ce a‖:=by
    simp only [hs,Hs,mul_sum,mul_left_comm _ (CK _ _)]
    --> ⊢ ∑ x ∈ range 10, CK t x * (↑b / 2048 * ph (SS j + SK t x) ((↑b / 2048) ^ 2)) ≤ ∑ x ∈ range 10, CK t x * (‖p - ce a‖ * ph (SS j + SK t x) (‖p - ce a‖ ^ 2))
    exact sum_le_sum fun i q=>mul_le_mul_of_nonneg_left (phb (add_pos s (K i (mem_range.1 q)).1) (by positivity) l) (K i (mem_range.1 q)).2
  simp only [UF,st0 m,yr,vr,if_neg k,zero_add,z]
  --> ⊢ ↑(ZZ a) / ‖p - ce a‖ - Hs t j ‖p - ce a‖ ≤ max 0 (↑(ZZ a) / (↑b / 2048) - hs t j b)
  have r0:(0:ℝ)< b/2048:=by linarith
  generalize (b:ℝ)/2048=r at *
  --> r : ℝ;  l : r ≤ ‖p - ce a‖;  A : r * hs t j b ≤ ‖p - ce a‖ * Hs t j ‖p - ce a‖;  r0 : 0 < r
  --> ⊢ ↑(ZZ a) / ‖p - ce a‖ - Hs t j ‖p - ce a‖ ≤ max 0 (↑(ZZ a) / r - hs t j b)
  have B:=le_max_right 0 (ZZ a/r-hs t j b)
  --> B : ↑(ZZ a) / r - hs t j b ≤ max 0 (↑(ZZ a) / r - hs t j b)
  rw [sub_le_iff_le_add,div_le_iff₀ (by linarith)] at B ⊢
  --> B : ↑(ZZ a) ≤ (max 0 (↑(ZZ a) / r - hs t j b) + hs t j b) * r
  --> ⊢ ↑(ZZ a) ≤ (max 0 (↑(ZZ a) / r - hs t j b) + Hs t j ‖p - ce a‖) * ‖p - ce a‖
  nlinarith only [A,B,l,le_max_left 0 (ZZ a/r-hs t j b)]
theorem main : Facts → Claim (-1462.158) ∧ ¬Claim (-1268.9594) := by
  rintro ⟨⟨p,pA,pS,pN,ho,hl⟩,ub,⟨e0,e,me,C⟩,ra,⟨pS',K,T⟩,⟨V,Y⟩,M,b1,b2,⟨SE,far,X⟩,lb,_⟩
  --> p : ∀ a < 645, 0 < pr a 3;  pA : ∀ a < 821, 0 < ax a 3;  pS : ∀ a < os 1296, 0 < sg a 3
  --> pN : ∀ i < 74, 0 < NN i;  ho : on 36 = 645;  hl : ∀ a < 36, ∀ b < 36, b < a + 1 ∨ ls (a * 36 + b) = 0
  --> ub : 2 * (e1 - e2) + en + 2 * ((r1 + r2) ^ 2 - tt) + kk - 2 * ∑ k ∈ range 821, xk k < -1268.9594
  --> e0 : ed 0 = 0;  e : ed 1728 = 6528;  me : ∀ i < 1728, ed i < ed (i + 1)
  --> C : ∀ b < 6528, cell b < 1728 ∧ ed (cell b) ≤ b ∧ b + 1 ≤ ed (cell b + 1)
  --> ra : ∀ a < 36, (∀ i < 1728, 0 ≤ qm a 3 i) ∧ ∀ l < 3, (∀ i < 1728, 0 < La a l i) ∧ psd 1729 fun m n => mat a l m n
  --> pS' : ∀ j < 64, 0 < SS j;  K : ∀ t < 6, ∀ k < 10, 0 < SK t k ∧ 0 ≤ CK t k
  --> T : ∀ a < 36, ty a < 6 ∧ ZT (ty a) = ZZ a
  --> V : ∀ t < 6, ∀ j < 64, ∀ b < 16384, (vr t j b + 1000) * 1000000 ≤ ↑(vn t j b)
  --> Y : ∀ a < 36, ∀ b < 16384, (yr a b + 1000) * 1000000 ≤ ↑(yn a b)
  --> M : ∀ a < 36, ∀ j < 65, ∀ b < 16383, inc a j b ≤ inc a j (b + 1) ∧ dec a j (b + 1) ≤ dec a j b
  --> b1 : ∀ x < 94, ∀ y < 94, ∀ z < 94, bb 16 64 (x * 131072) (y * 131072) (z * 131072) = 0
  --> b2 : ∀ x < 94, ∀ y < 94, ∀ z < 94, bb 16 0 (x * 131072) (y * 131072) (z * 131072) = 0
  --> SE : ∀ j < 64, ph (SS j + SS j) 0 * 500000 + ↑(lim j) ≤ 36 * 12000000000 + 730523
  --> far : ∀ j < 2, ∑ a ∈ range 36, (base a (63 + j) 16383 + 10000000000) ≤ lim (63 + j)
  --> X : ∀ a < 36, ∀ k < 3, 2048000 ≤ XX a k ∧ XX a k ≤ 10240000
  --> lb : -1462.158 ≤ en - es / 2 - 148 * (730523 / 1000000) - 2 * ∑ a ∈ range 36, (tr a 0 + 3 * tr a 1 + 5 * tr a 2)
  --> right✝ : True
  have h:Mesh:=fun i k=>by have:=me i k;unfold rr;/-> i : ℕ;  k : i < 1728;  this : ed i < ed (i + 1)  ⊢ ↑(ed i) / 2048 < ↑(ed (i + 1)) / 2048 -/ gcongr
  obtain ⟨g,g1,g2⟩:=upper p pN (E:=-1268.9594) (twob p pA pS ho hl) (by linarith only [ub])
  --> g : (Fin 148 → Space) → ℝ;  g1 : Mo.IsState g;  g2 : Mo.energy g < -1268.9594
  let σ:GS:=∑a∈range 36,∑k∈range 10,CK (ty a) k•gg (SK (ty a) k) (ce a)
  have sk {a k} (u:a∈range 36) (v:k∈range 10):0<SK (ty a) k:=(K _ (T a (mem_range.1 u)).1 k (mem_range.1 v)).1
  have σe:DD σ σ=es:=by
    rw [es,Dl];sc a u;rw [Dl];sc k v;rw [Dr];sc b w;rw [Dr];sc m z;/-> a : ℕ;  u : a ∈ range 36;  k : ℕ;  v : k ∈ range 10;  b : ℕ;  w : b ∈ range 36;  m : ℕ;  z : m ∈ range 10  ⊢ (DD (CK (ty a) k • gg (SK (ty a) k) (ce a))) (CK (ty b) m • gg (SK (ty b) m) (ce b)) = CK (ty a) k * CK (ty b) m * ph (SK (ty a) k + SK (ty b) m) (n2 (RR a 0 - RR b 0) (RR a 1 - RR b 1) (RR a 2 - RR b 2)) -/ rw [Dm,Dg (sk u v) (sk w z),ce,ce,v3n]
  have L:=lower h 36 (fun a k=>⟨⟨by simp [rr,e0],(ra a k).1⟩,(ra a k).2⟩) σ (730523/1000000) (fun x=>by
    --> x : Space  ⊢ ∑ a ∈ range 36, wF a x ≤ 1
    obtain ⟨k,a,b,c⟩:=good M 64 64 b1 (by norm_num) Iff.rfl (far 1 (by norm_num)) X x
    --> k : ℕ;  a : k < 65;  b : k < 64 ↔ 64 < 64
    --> c : ∑ a ∈ range 36, (base a k (bin a x) + 10000000000) ≤ lim k
    obtain rfl:k=64:=by clear *-a b;omega
    have c:=(Nat.cast_le (α:=ℝ)).2 c
    --> c : ↑(∑ a ∈ range 36, (base a 64 (bin a x) + 10000000000)) ≤ ↑(lim 64)
    rw [show Numerics.lim 64=36*10000000000+1000000 by simp [Numerics.lim]] at c;push_cast at c
    --> c : ∑ x_1 ∈ range 36, (↑(base x_1 64 (bin x_1 x)) + 10000000000) ≤ 360001000000
    simp only [←(point h e C _ _).1,sum_add_distrib,←sum_mul,sum_const,card_range,nsmul_eq_mul] at c;push_cast at c;linarith only [c]) (fun x=>by
    --> x : Space
    --> ⊢ ∃ s, 0 < s ∧ ∑ a ∈ range 36, UF a x + Vn x ≤ (DD (gg s x)) σ - ph (s + s) 0 / 2 + 730523 / 1000000
    obtain ⟨j,_,b,c⟩:=good M 0 63 b2 (by norm_num) (by norm_num) (far 0 (by norm_num)) X x
    --> j : ℕ;  left✝ : j < 65;  b : j < 64 ↔ 0 < 64
    --> c : ∑ a ∈ range 36, (base a j (bin a x) + 10000000000) ≤ lim j
    have b:=b.2 (by norm_num)
    --> b : j < 64
    refine ⟨SS j,pS' j b,?_⟩
    --> ⊢ ∑ a ∈ range 36, UF a x + Vn x ≤ (DD (gg (SS j) x)) σ - ph (SS j + SS j) 0 / 2 + 730523 / 1000000
    have D:DD (gg (SS j) x) σ=∑a∈range 36,Hs (ty a) j ‖x-ce a‖:=by
      rw [Dr];sc a u;rw [Dr,Hs];sc k v;/-> a : ℕ;  u : a ∈ range 36;  k : ℕ;  v : k ∈ range 10  ⊢ (DD (gg (SS j) x)) (CK (ty a) k • gg (SK (ty a) k) (ce a)) = CK (ty a) k * ph (SS j + SK (ty a) k) (‖x - ce a‖ ^ 2) -/ rw [map_smul,Dg (pS' j b) (sk u v),smul_eq_mul]
    have Z:Vn x=∑a∈range 36,ZZ a/‖x-ce a‖:=sum_subset (range_mono (by norm_num)) fun a _ k=>by
      --> a : ℕ;  x✝ : a ∈ range 36;  k : a ∉ range 36  ⊢ ↑(ZZ a) / ‖x - v3 (RR a)‖ = 0
      obtain ⟨c,rfl⟩:=Nat.exists_eq_add_of_le' (not_lt.1 (mt mem_range.2 k));/-> c : ℕ;  x✝ : c + 36 ∈ range 36;  k : c + 36 ∉ range 36  ⊢ ↑(ZZ (c + 36)) / ‖x - v3 (RR (c + 36))‖ = 0 -/ simp [ZZ]
    have S:∑a∈range 36,((UF a x+ZZ a/‖x-ce a‖-Hs (ty a) j ‖x-ce a‖)*1000000+12000000000)≤(Numerics.lim j:ℝ):=by
      refine le_trans ?_ (Nat.cast_le.2 c);rw [Nat.cast_sum];refine sum_le_sum fun a u=>?_
      --> a : ℕ;  u : a ∈ range 36  ⊢ … + 12000000000 ≤ ↑(base a j (bin a x) + 10000000000)
      rw [mem_range] at u;rw [base,if_pos b];push_cast
      --> u : a < 36  ⊢ … ≤ ↑(yn a (bin a x)) + ↑(vn (ty a) j (bin a x)) + 10000000000
      have q:=Nat.lt_succ_of_le (binb a x)
      --> q : bin a x < Nat.succ 16383
      linarith only [(point h e C a x).2 j _ (pS' j b) (K _ (T a u).1) (T a u).2,V _ (T a u).1 j b _ q,Y a u _ q]
    simp only [sum_add_distrib,sum_sub_distrib,←sum_mul,sum_const,card_range,nsmul_eq_mul] at S
    --> S : (∑ x_1 ∈ range 36, UF x_1 x + ∑ x_1 ∈ range 36, ↑(ZZ x_1) / ‖x - ce x_1‖ - ∑ x_1 ∈ range 36, Hs (ty x_1) j ‖x - ce x_1‖) * 1000000 + ↑36 * 12000000000 ≤ ↑(lim j)
    have s:=SE j b;push_cast at S s;/-> S : … + 36 * 12000000000 ≤ ↑(lim j);  s : ph (SS j + SS j) 0 * 500000 + ↑(lim j) ≤ 36 * 12000000000 + 730523 -/ linarith only [S,s,D,Z])
  --> L : ∀ (f : (Fin 148 → Space) → ℝ), Mo.IsState f → en - (DD σ) σ / 2 - 148 * (730523 / 1000000) - 2 * ∑ a ∈ range 36, (tr a 0 + 3 * tr a 1 + 5 * tr a 2) ≤ Mo.energy f
  have B:(-1462.158:ℝ)∈lowerBounds (Mo.energy '' {f|Mo.IsState f}):=by
    rintro _ ⟨f,k,rfl⟩;/-> f : (Fin 148 → Space) → ℝ;  k : f ∈ {f | Mo.IsState f}  ⊢ -1462.158 ≤ Mo.energy f -/ linarith only [L f k,lb,σe]
  exact ⟨le_csInf ⟨_,g,g1,rfl⟩ B,not_le.2 ((csInf_le ⟨_,B⟩ ⟨g,g1,rfl⟩).trans_lt g2)⟩
```
